# CH₃B²⁺: quadrupole moment: bounds proved in Lean

## Problem

I want rigorous lower and upper bounds on a component of the electric quadrupole moment about the origin in the ground state of the cluster CH₃B²⁺. That is the mean of Σ q (3z² − r²)/2 over the nuclei and the electrons, where q is the charge, in atomic units. The Hamiltonian is the nonrelativistic Coulomb one, with fixed point nuclei, whose positions the Lean file below gives in bohr. If the lowest level is degenerate, I want the least value over its real wave functions.

## Result

The exact value is between -980.88 and 688.21.

## The claim in Lean 4

```lean
import Mathlib

open MeasureTheory

abbrev Space := EuclideanSpace ℝ (Fin 3)

/-- `N` quantum particles: their masses, their potential energy, and a condition on their wave function. -/
structure Particles (N : ℕ) where
  mass : Fin N → ℝ
  potential : (Fin N → Space) → ℝ
  Allowed : ((Fin N → Space) → ℝ) → Prop

def Particles.IsState {N : ℕ} (S : Particles N) (ψ : (Fin N → Space) → ℝ) : Prop :=
  ContDiff ℝ (⊤ : ℕ∞) ψ ∧ HasCompactSupport ψ ∧ S.Allowed ψ ∧ ∫ x, ψ x ^ 2 = 1

noncomputable def kinetic {N : ℕ} (mass : Fin N → ℝ) (ψ : (Fin N → Space) → ℝ)
    (x : Fin N → Space) : ℝ :=
  ∑ i, ∑ k, fderiv ℝ ψ x (Pi.single i (EuclideanSpace.single k 1)) ^ 2 / (2 * mass i)

noncomputable def Particles.energy {N : ℕ} (S : Particles N) (ψ : (Fin N → Space) → ℝ) : ℝ :=
  ∫ x, (kinetic S.mass ψ x + S.potential x * ψ x ^ 2)

noncomputable def Particles.groundEnergy {N : ℕ} (S : Particles N) : ℝ :=
  sInf (S.energy '' {ψ | S.IsState ψ})

/-- The Pauli principle for electrons, of which the first `up` have spin up and the rest spin down. -/
def Pauli {N : ℕ} (up : ℕ) (ψ : (Fin N → Space) → ℝ) : Prop :=
  ∀ i j : Fin N, i ≠ j → (i.val < up ↔ j.val < up) → ∀ x, ψ (x ∘ Equiv.swap i j) = -ψ x

/-- The Coulomb energy of electrons at `x`, among nuclei given as (charge, position). -/
noncomputable def coulomb {N : ℕ} (nuclei : List (ℝ × Space)) (x : Fin N → Space) : ℝ :=
  ∑ i, ((∑ j ∈ Finset.Iio i, 1 / ‖x i - x j‖) - (nuclei.map fun n => n.1 / ‖x i - n.2‖).sum)

/-- The Coulomb repulsion of the nuclei, with each pair counted once. -/
noncomputable def nuclearRepulsion : List (ℝ × Space) → ℝ
  | [] => 0
  | n :: rest => (rest.map fun m => n.1 * m.1 / ‖n.2 - m.2‖).sum + nuclearRepulsion rest

/-- `N` electrons, `up` of them with spin up, among fixed nuclei. -/
noncomputable def molecule (N up : ℕ) (nuclei : List (ℝ × Space)) : Particles N where
  mass _ := 1
  potential x := coulomb nuclei x + nuclearRepulsion nuclei
  Allowed := Pauli up

/-- The same particles, with a further condition on their wave function. -/
def Particles.restrict {N : ℕ} (S : Particles N) (P : ((Fin N → Space) → ℝ) → Prop) : Particles N :=
  { S with Allowed := fun ψ => S.Allowed ψ ∧ P ψ }

/-- The same particles, with `V` added to their potential energy. -/
def Particles.perturb {N : ℕ} (S : Particles N) (V : (Fin N → Space) → ℝ) : Particles N :=
  { S with potential := fun x => S.potential x + V x }

/-- The energy levels, by the min-max principle. They are counted from 0, with multiplicity. -/
noncomputable def Particles.level {N : ℕ} (S : Particles N) (k : ℕ) : ℝ :=
  sInf {E | ∃ ψ : Fin (k + 1) → (Fin N → Space) → ℝ, ∀ c : Fin (k + 1) → ℝ, ∑ a, c a ^ 2 = 1 →
    S.IsState (∑ a, c a • ψ a) ∧ S.energy (∑ a, c a • ψ a) ≤ E}

noncomputable def mean {N : ℕ} (f ψ : (Fin N → Space) → ℝ) : ℝ :=
  ∫ x, f x * ψ x ^ 2

/-- The value of `A` in the ground state, or its least value if there are several: the lower limit of
`A ψ` as the energy of `ψ` tends to the lowest. -/
noncomputable def Particles.groundValue {N : ℕ} (S : Particles N) (A : ((Fin N → Space) → ℝ) → ℝ) : ℝ :=
  sSup {a | ∃ ε > 0, ∀ ψ, S.IsState ψ → S.energy ψ ≤ S.groundEnergy + ε → a ≤ A ψ}

/-- The ground state's mean of a function that grows at infinity. It is clipped at `±L`, and then `L` tends
to infinity, so that faint, distant parts of states of nearly the lowest energy don't count. -/
noncomputable def Particles.clippedMean {N : ℕ} (S : Particles N) (f : (Fin N → Space) → ℝ) : ℝ :=
  Filter.liminf (fun L : ℝ => S.groundValue (mean fun x => max (-L) (min L (f x)))) Filter.atTop

/-- The sum of charge times `g` over the nuclei and the electrons. -/
noncomputable def chargeSum {N : ℕ} (nuclei : List (ℝ × Space)) (g : Space → ℝ)
    (x : Fin N → Space) : ℝ :=
  (nuclei.map fun n => n.1 * g n.2).sum - ∑ i, g (x i)

noncomputable def nuclei : List (ℝ × Space) :=
  [(6, !₂[0, 0, 1.333]), (5, !₂[0, 0, -1.765]), (1, !₂[1.816, 0, 2.429]),
   (1, !₂[0, 0, -4.036]), (1, !₂[-1.816, 0, 2.429])]

noncomputable def quantity : ℝ :=
  (molecule 12 6 nuclei).clippedMean (chargeSum nuclei fun y => (3 * y 2 ^ 2 - ‖y‖ ^ 2) / 2)

def Claim (bound : ℝ) : Prop :=
  bound ≤ quantity
```

## Numerical facts

These assertions were checked in ball arithmetic. The proof assumes them, as the proposition `Facts` about exact real numbers, with their definitions in the namespace `Numerics`. A body of `...` stands for an array in the certificate.

```python
# Coefficient k of a polynomial of degree n that lies below a function on the cell from r to R.
# d is the function's kth derivative in x^2 at x = r, and low bounds that derivative for all x >= r.
def qm_cell(n: Nat, r: Real, R: Real, k: Nat, d: Real, low: Real) -> Real:
    return (d if k < n else low) * (R**2 - r**2)**k / factorial(k) if r < R else (low if k == 0 else 0)

def qm_below_gaussian(c: Real, a: Real, n: Nat, r: Real, R: Real, k: Nat) -> Real:
    d = c * (-a)**k * exp(-a * r**2)
    return qm_cell(n, r, R, k, d, min(0, d))

def qm_below_shell(c: Real, a: Real, n: Nat, r: Real, R: Real, k: Nat) -> Real:
    d = c / a * (-a)**k * exp(-a * r**2)
    return qm_cell(n, r, R, k, d * (a * r**2 - k), -abs(d) * (a * r**2 + k + 1))

def qm_below_soft(c: Real, mu: Real, n: Nat, r: Real, R: Real, k: Nat) -> Real:
    d = c * (2 * mu / sqrt(pi)) * (-mu**2)**k * boys(k, mu**2 * r**2)
    return qm_cell(n, r, R, k, d, min(0, d))

def qm_below_power(c: Real, p: Nat, n: Nat, r: Real, R: Real, k: Nat) -> Real:
    d = c * prod(-(p / 2) - i for i in range(k)) / r**(p + 2 * k)
    return qm_cell(n, r, R, k, d, min(0, d))

def qm_below_poles(y: Real, z: Real, n: Nat, r: Real, R: Real, k: Nat) -> Real:
    return (qm_below_power(y, 2, n, r, R, k) + qm_below_power(z, 1, n, r, R, k) if 0 < r
        else 0 if k != 0 else y / R**2 + z / R if 0 < R and 0 <= 2 * y + z * R else -z**2 / (4 * y))

bits = 64
# Certificate p = 6 o + m < 42 adds an electron to m of its own spin and o of the other. 42 and 43 bound the moment.
def gid(p: Nat) -> Nat: ...
def gn(g: Nat) -> Nat: ...
def gx(g: Nat, c: Nat) -> Real: ...
def tg(j: Nat) -> Real: ...
def vb(g: Nat, c: Nat, j: Nat) -> Real: ...
def uu(p: Nat, c: Nat) -> Real: ...
def gg(p: Nat, c: Nat) -> Real: ...
def nk(p: Nat) -> Nat: ...
def th(p: Nat, k: Nat, c: Nat) -> Real: ...
def gc(p: Nat, k: Nat, c: Nat) -> Real: ...
def lam(p: Nat, k: Nat) -> Real: ...
def qq(p: Nat, k: Nat, i: Nat) -> Real: ...
def rk(p: Nat, l: Nat) -> Nat: ...
def off(p: Nat, s: Nat) -> Nat: ...
def kdat(i: Nat, l: Nat, k: Nat) -> Real: ...
def kref(p: Nat, l: Nat, k: Nat) -> Real: ...
def lin(p: Nat, s: Nat, t: Nat, c: Nat) -> Real: ...
def cc(p: Nat, s: Nat) -> Real: ...
def ip(p: Nat) -> Real: ...
def dE(a: Nat, b: Nat) -> Real: ...
def na(p: Nat, l: Nat) -> Nat: ...
def orb(p: Nat, l: Nat, a: Nat, c: Nat) -> Real: ...

def nx(g: Nat, c: Nat) -> Nat:
    return c + 1 if c < gn(g) else c
def slp(g: Nat, c: Nat, a: Real, b: Real) -> Real:
    return (b - a) / (gx(g, c + 1) - gx(g, c)) if c < gn(g) else 0
def sqlo(a: Real, b: Real) -> Real:
    return max(0, max(min(a, b), -max(a, b)))**2
def sqhi(a: Real, b: Real) -> Real:
    return max(a**2, b**2)
def gridOK(g: Nat) -> Nat:
    return 1 if gx(g, 0) == 0 and gx(g, 60) >= 1.8 and gx(g, 30) >= 1 and 60 <= gn(g) and gx(g, gn(g)) >= 6 and all(gx(g, c) < gx(g, c + 1) for c in range(gn(g))) else 0
assert all(1 == gridOK(g) for g in range(4))
assert tg(0) == -1 and tg(256) == 1

# The nuclear attraction, with the protons' poles paid for by kinetic energy.
def uh(d: Real) -> Real:
    return max(1 / max(d, 1.8), min(1.375, min(1.81 - 1.12 * (d / 1.8), 2.786 - 2.23 * (d / 1.8))))
def dlo(g: Nat, c: Nat, s: Real, R2: Real) -> Real:
    return sqrt(max(0.000001, max(0, max(gx(g, c) - s, s - gx(g, c + 1) if c < gn(g) else 0))**2 + R2 - s**2)) - 0.001
def vOK(g: Nat, c: Nat, j: Nat) -> Nat:
    a = dlo(g, c, 1.333 * tg(j + 1), 1.333**2)
    b = dlo(g, c, -1.765 * tg(j), 1.765**2)
    w = sqrt(1 - sqlo(tg(j), tg(j + 1))) / 16
    z = 2.429 * tg(j + 1)
    v = vb(g, c, j) - 6 / a - 5 / b - uh(dlo(g, c, -4.036 * tg(j), 4.036**2))
    return 1 if 0 < a and 0 < b and all(uh(dlo(g, c, z + 1.816 * (w * (i + 1)), 9.197897)) + uh(dlo(g, c, z - 1.816 * (w * i), 9.197897)) <= v for i in range(16)) else 0
assert all(c < 60 or 1 == vOK(g, c, j) for g in range(4) for c in range(gn(g) + 1) for j in range(256))

def ns(p: Nat) -> Nat:
    return 2 if p < 42 else 1
def cnt(p: Nat, s: Nat) -> Nat:
    return (p % 6 if s == 0 else p // 6) if p < 42 else (12 if s == 0 else 0)
def kv(p: Nat, s: Nat, c: Nat, l: Nat, k: Nat) -> Real:
    return kdat(off(p, s) + c, l, k)
def kk(p: Nat, s: Nat, c: Nat, t: Nat, d: Nat, l: Nat) -> Real:
    return sum(kv(p, s, c, l, k) * kv(p, t, d, l, k) for k in range(rk(p, l)))
def wlo(p: Nat, s: Nat, c: Nat) -> Real:
    return sqlo(uu(p, c), uu(p, nx(gid(p), c))) if s == 0 else 0
@table(2, 32, 6001)
def slo(e: Nat, k: Nat, c: Nat) -> Real:
    return sqlo(sin(th(e, k, c)), sin(th(e, k, nx(0, c))))
@table(2, 32, 6001)
def shi(e: Nat, k: Nat, c: Nat) -> Real:
    return sqhi(sin(th(e, k, c)), sin(th(e, k, nx(0, c))))
def om(p: Nat, s: Nat, c: Nat, t: Nat, d: Nat) -> Real:
    return wlo(p, s, c) + wlo(p, t, d) + (0 if p < 42 else sum(lam(p - 42, k) * (1 - (1 - slo(p - 42, k, c)) * (1 - slo(p - 42, k, d))) for k in range(nk(p - 42))))
def a2(p: Nat, c: Nat, d: Nat) -> Real:
    return 0 if p < 42 else sum(lam(p - 42, k) * qq(p - 42, k, 2) * (slo(p - 42, k, c) * slo(p - 42, k, d)) for k in range(nk(p - 42)))
# Legendre series, and a lower bound on an interval.
def lser(b1: Real, b2: Real, b3: Real, b4: Real, t: Real) -> Real:
    return t * (b1 + t * (b2 + t * (b3 + t * b4)))
def lowq(b1: Real, b2: Real, b3: Real, b4: Real, M: Real, s: Real, t: Real) -> Real:
    return min(lser(b1, b2, b3, b4, s), lser(b1, b2, b3, b4, t)) - M * (t - s)**2
def curv(b2: Real, b3: Real, b4: Real) -> Real:
    return (2 * abs(b2) + 6 * abs(b3) + 12 * abs(b4)) / 8
def pairOK(p: Nat, s: Nat, c: Nat, t: Nat, d: Nat) -> Nat:
    g = gid(p)
    w = om(p, s, c, t, d) / 2
    k2 = kk(p, s, c, t, d, 2)
    k3 = kk(p, s, c, t, d, 3)
    k4 = kk(p, s, c, t, d, 4)
    b0 = a2(p, c, d) - lin(p, s, t, c) - lin(p, t, s, d) - kk(p, s, c, t, d, 0) + k2 / 2 - 3 / 8 * k4
    b1 = 3 / 2 * k3 - kk(p, s, c, t, d, 1)
    b2 = 15 / 4 * k4 - 3 / 2 * k2
    b3 = -(5 / 2) * k3
    b4 = -(35 / 8) * k4
    M = curv(b2, b3, b4)
    D1 = 2 * gx(g, c + 1) * gx(g, d + 1)
    D0 = sqhi(gx(g, c + 1) - gx(g, d), gx(g, c) - gx(g, d + 1)) + D1
    def ok(u: Real, v: Real) -> Nat:
        y = 1 / sqrt(D0 - D1 * (u + v) / 2) if c < gn(g) else 0
        y3 = w * y**3
        return 1 if 0 <= b0 + 3 * w * y - y3 * D0 + lowq(b1 + y3 * D1, b2, b3, b4, M, u, v) else 0
    return 1 if all(1 == ok(tg(32 * a), tg(32 * a + 32)) or all(1 == ok(tg(32 * a + 8 * b), tg(32 * a + 8 * b + 8)) or all(1 == ok(tg(32 * a + 8 * b + 2 * i), tg(32 * a + 8 * b + 2 * i + 2)) for i in range(4)) for b in range(4)) for a in range(8)) else 0
def pairsOK(p: Nat) -> Nat:
    return 1 if all(1 == pairOK(p, s, c, t, d) for c in range(gn(gid(p)) + 1) for d in range(c + 1) for s in range(ns(p)) for t in range(ns(p))) else 0

def kr(p: Nat, s: Nat, c: Nat, l: Nat) -> Real:
    return sum(kv(p, s, c, l, k) * kref(p, l, k) for k in range(rk(p, l)))
def k0(p: Nat) -> Real:
    return sum(kref(p, l, k)**2 for l in range(5) for k in range(rk(p, l))) / 2
def one0(p: Nat, s: Nat, c: Nat) -> Real:
    return cnt(p, 0) * lin(p, s, 0, c) + cnt(p, 1) * lin(p, s, 1, c) - lin(p, s, s, c) - sum(kk(p, s, c, s, c, l) for l in range(5)) / 2
def lowleg(c0: Real, c1: Real, c2: Real, c3: Real, c4: Real, j: Nat) -> Real:
    b2 = 3 / 2 * c2 - 15 / 4 * c4
    return c0 - c2 / 2 + 3 / 8 * c4 + lowq(c1 - 3 / 2 * c3, b2, 5 / 2 * c3, 35 / 8 * c4, curv(b2, 5 / 2 * c3, 35 / 8 * c4), tg(j), tg(j + 1))
def bg(g: Nat, c: Nat, a: Real, b: Real) -> Real:
    return slp(g, c, a, b) / 2 + min(min(a, b) / gx(g, c), min(a, b) / gx(g, c + 1) if c < gn(g) else 0) - sqhi(a, b) * (1 if gx(g, c) < 5.84 else 1 / 2)
def mm(lo: Real, hi: Real, z: Real) -> Real:
    return min(lo * z, hi * z)
def ag(p: Nat, I: Real, c: Nat, j: Nat) -> Real:
    g = gid(p)
    a = uu(p, c)
    b = uu(p, nx(g, c))
    return (0 if c < 60 else mm(sqlo(a, b), sqhi(a, b), I + bg(g, c, gg(p, c), gg(p, nx(g, c))) - vb(g, c, j))) - slp(g, c, a, b)**2 / 2
def oneOK(p: Nat, s: Nat, c: Nat, j: Nat, z: Real, y: Real) -> Nat:
    return 1 if 0 <= z + one0(p, s, c) + cc(p, s) + lowleg(kr(p, s, c, 0), kr(p, s, c, 1), kr(p, s, c, 2) - y, kr(p, s, c, 3), kr(p, s, c, 4), j) else 0

# The orbitals of the added electron.
def vn(r: Real) -> Real:
    return 6 / max(r, 1.333) + 5 / max(r, 1.765) + 2 / max(r, sqrt(9.197897)) + 1 / max(r, 4.036)
def flo(p: Nat, l: Nat, a: Nat, c: Nat) -> Real:
    return gx(gid(p), c)**2 * (sqlo(uu(p, c), uu(p, c + 1)) * sqlo(orb(p, l, a, c), orb(p, l, a, c + 1)))
def fhi(p: Nat, l: Nat, a: Nat, c: Nat) -> Real:
    return gx(gid(p), c + 1)**2 * (sqhi(uu(p, c), uu(p, c + 1)) * sqhi(orb(p, l, a, c), orb(p, l, a, c + 1)))
def ec(p: Nat, l: Nat, a: Nat, c: Nat) -> Real:
    g = gid(p)
    su = slp(g, c, uu(p, c), uu(p, c + 1))
    so = slp(g, c, orb(p, l, a, c), orb(p, l, a, c + 1))
    return 0 if c < 60 else gx(g, c + 1)**2 * sqhi(su * orb(p, l, a, c) + uu(p, c) * so, su * orb(p, l, a, c + 1) + uu(p, c + 1) * so) / 2 - mm(flo(p, l, a, c), fhi(p, l, a, c), vn(gx(g, c + 1)) - ip(p) - (p % 6 + p // 6) / gx(g, c) - l * (l + 1) / 2 / gx(g, c)**2)
def en(p: Nat) -> Real:
    return sum((gx(gid(p), c + 1) - gx(gid(p), c)) * sum((2 * l + 1) * ec(p, l, a, c) for l in range(7) for a in range(na(p, l))) for c in range(gn(gid(p))))
@table(42, 3001)
def rho(p: Nat, c: Nat) -> Real:
    return (gx(gid(p), c + 1) - gx(gid(p), c)) * sum((2 * l + 1) * flo(p, l, a, c) for l in range(7) for a in range(na(p, l)))
def dk(g: Nat, d: Nat, c: Nat) -> Real:
    return 1 / gx(g, d + 1) - 1 / gx(g, c) if d < c else 0
def dl(p: Nat, c: Nat) -> Real:
    return sum(rho(p, d) * dk(gid(p), d, c) for d in range(gn(gid(p))))
def gram(p: Nat, l: Nat, a: Nat, b: Nat) -> Real:
    return sum((gx(gid(p), c + 1) - gx(gid(p), c)) * gx(gid(p), c + 1)**2 * (1.004 / 4 * ((orb(p, l, a, c) + orb(p, l, a, c + 1)) * (orb(p, l, b, c) + orb(p, l, b, c + 1))) + 251 / 4 * ((orb(p, l, a, c) - orb(p, l, a, c + 1)) * (orb(p, l, b, c) - orb(p, l, b, c + 1)))) for c in range(gn(gid(p))))
def ionRow(p: Nat, c: Nat) -> Nat:
    z = dl(p, c)
    return 1 if all(1 == oneOK(p, s, c, j, z + (ag(p, ip(p), c, j) if s == 0 else 0), 0) for s in range(2) for j in range(256)) else 0
def baseOK(p: Nat) -> Nat:
    return 1 if gid(p) < 4 and all(uu(p, c) == 0 for c in range(61)) and 1 == pairsOK(p) else 0
def orbOK(p: Nat, l: Nat) -> Nat:
    return 1 if all(orb(p, l, a, gn(gid(p))) == 0 and all(orb(p, l, a, c) == 0 for c in range(31)) for a in range(na(p, l))) else 0
def ionOK(p: Nat) -> Nat:
    return 1 if 1 == baseOK(p) and all(1 == orbOK(p, l) for l in range(7)) and all(1 == ionRow(p, c) for c in range(gn(gid(p)) + 1)) and en(p) + k0(p) + p % 6 * cc(p, 0) + p // 6 * cc(p, 1) < 0 and (p % 6 == 0 or ip(p) <= ip(p - 1)) else 0
assert all(o < m or 1 == ionOK(6 * o + m) for o in range(7) for m in range(6))
assert dE(6, 6) <= 0 and 0.18 <= ip(41) and all(b < a or max(dE(a, b), dE(b, a)) <= dE(a + 1, b) + ip(6 * b + a) for a in range(6) for b in range(7))

def ct(e: Nat, k: Nat, c: Nat, j: Nat) -> Real:
    return (0 if c < 60 else mm(slo(e, k, c), shi(e, k, c), qq(e, k, 1) + bg(0, c, gc(e, k, c), gc(e, k, nx(0, c))) - vb(0, c, j))) - slp(0, c, th(e, k, c), th(e, k, nx(0, c)))**2 / 2
def cutOK(e: Nat, k: Nat) -> Nat:
    return 1 if 0 <= lam(e, k) and 0 <= qq(e, k, 2) and all(th(e, k, c) == 0 for c in range(61)) and all(0 <= th(e, k, c) and th(e, k, c) <= 1.57 for c in range(gn(0) + 1)) and all(qq(e, k, 0) + qq(e, k, 1) * (real(12) - a - b) + qq(e, k, 2) * ((real(12) - a - b) * (real(11) - a - b) / 2) <= dE(a, b) for a in range(7) for b in range(7)) else 0
def finRow(e: Nat, c: Nat, j: Nat) -> Nat:
    return 1 if 1 == oneOK(e + 42, 0, c, j, ag(e + 42, ip(41), c, j) + sum(lam(e, k) * ct(e, k, c, j) for k in range(nk(e))) - (gx(0, c + 1)**2 - gx(0, c)**2 if c < gn(0) else 80010), (1 - 2 * real(e)) * gx(0, c)**2 if c < gn(0) else 0) else 0
def bnd(e: Nat) -> Real:
    return 12 * cc(e + 42, 0) + k0(e + 42) - sum(lam(e, k) * qq(e, k, 0) for k in range(nk(e)))
def finOK(e: Nat) -> Nat:
    return 1 if gid(e + 42) == 0 and 1 == baseOK(e + 42) and all(1 == cutOK(e, k) for k in range(nk(e))) and all(1 == finRow(e, c, j) for c in range(gn(0) + 1) for j in range(256)) else 0
assert gx(0, gn(0)) == 200 and all(1 == finOK(e) for e in range(2))
assert all(psd(na(p, l), lambda a, b: (1 if a == b else 0) - gram(p, l, a, b)) for l in range(7) for p in range(42))
assert all(-1 <= tg(j) and tg(j) <= 1 for j in range(257))

assert bnd(0) <= 1031.90 and bnd(1) <= 637.16
```

The certificate's arrays, by value or by size: gid: 44; gn = [4418, 2900, 1300, 800]; gx: 4 × 6002; tg: 257; vb: 4 × 4419 × 256; uu: 44 × 6002; gg: 44 × 6002; nk = [30, 31]; th: 2 × 32 × 6002; gc: 2 × 32 × 6002; lam: 2 × 32; qq: 2 × 32 × 3; rk: 44 × 5; off: 44 × 2; kdat: 68492 × 5 × 16; kref: 44 × 5 × 16; lin: 44 × 2 × 2 × 6002; cc: 44 × 2; ip: 42; dE: 7 × 7; na: 42 × 7; orb: 42 × 7 × 5 × 3002.

## Proof

Comments that start with `-->` or `/->` are Lean's own output: what is new in the first goal and its hypotheses before the next tactic, apart from very long entries. In them, … is a subterm that hasn't changed since that goal or hypothesis was last shown.

```lean
-- Left out here: 1034 repetitive declarations (Config, unit, unitOf, …, vv).
section
noncomputable section
namespace QM.W
open Finset Filter Topology Numerics
variable {n N m : ℕ} {φ ψ χ V V' : Config N → ℝ} {T : Finset (Fin N)} {E I : ℝ} {ι : Type*}
@[fun_prop] lemma vv_w : Weight vv := by
  unfold vv; simp only [nuclei, List.map_cons, List.map_nil, List.sum_cons, List.sum_nil]; /-> ⊢ Weight fun y => -(6 / ‖y - !₂[0, 0, 1.333]‖ + (5 / ‖y - !₂[0, 0, -1.765]‖ + (1 / ‖y - !₂[1.816, 0, 2.429]‖ + (1 / ‖y - !₂[0, 0, -4.036]‖ + (1 / ‖y - !₂[-1.816, 0, 2.429]‖ + 0))))) -/ fun_prop
def VT (T : Finset (Fin N)) (x : Config N) : ℝ := ∑ i ∈ T, (vv (x i) + (∑ j ∈ T, 1 / ‖x i - x j‖) / 2)
lemma wc {f : Space → ℝ} (h : Weight f) (i : Fin N) : Weight fun x : Config N => f (x i) := by fun_prop
@[fun_prop] lemma VT_w : Weight (VT T) := by unfold VT; /-> ⊢ Weight fun x => ∑ i ∈ T, (vv (x i) + (∑ j ∈ T, 1 / ‖x i - x j‖) / 2) -/ fun_prop
def Kin (i : Fin N) (φ ψ : Config N → ℝ) : ℝ := ∑ k, (∫ x, pd (unitOf i k) φ x * pd (unitOf i k) ψ x) / 2
def Pot (V φ ψ : Config N → ℝ) : ℝ := ∫ x, V x * (φ x * ψ x)
def QT (T : Finset (Fin N)) (E : ℝ) (φ ψ : Config N → ℝ) : ℝ := ∑ i ∈ T, Kin i φ ψ + Pot (fun x => VT T x - E) φ ψ
lemma Kin_comm (i) : Kin i φ ψ = Kin i ψ φ := by simp only [Kin, mul_comm]
lemma Pot_comm : Pot V φ ψ = Pot V ψ φ := by simp only [Pot, mul_comm]
lemma QT_comm : QT T E φ ψ = QT T E ψ φ := by simp only [QT, Kin, Pot, mul_comm]
lemma Kin_self (h : Trial ψ) (i) : Kin i ψ ψ = (∫ x, gradSqOf i ψ x) / 2 := by
  simp (disch := fun_prop) only [Kin, gradSqOf, sq, integral_finsetSum, sum_div]
lemma Pot_add (h : Weight V) (h' : Weight V') (a : Trial φ) (b : Trial ψ) :
    Pot V φ ψ + Pot V' φ ψ = Pot (fun x => V x + V' x) φ ψ := by
  simp (disch := fun_prop) only [Pot, add_mul, integral_add]
lemma Pot_sum (s : Finset ι) {V : ι → Config N → ℝ} (h : ∀ i, Weight (V i)) (a : Trial ψ) :
    ∑ i ∈ s, Pot (V i) ψ ψ = Pot (fun x => ∑ i ∈ s, V i x) ψ ψ := by
  simp only [Pot, sum_mul]; rw [integral_finsetSum]; intro i _; have := h i; /-> i : ι;  a✝ : i ∈ s;  this : Weight (V i)  ⊢ Integrable (fun x => V i x * (ψ x * ψ x)) volume -/ fun_prop
lemma Pot_mono (h : Weight V) (h' : Weight V') (a : Trial ψ) (l : ∀ᵐ x, V x ≤ V' x) : Pot V ψ ψ ≤ Pot V' ψ ψ :=
  integral_mono_ae (by fun_prop) (by fun_prop) (l.mono fun x h => mul_le_mul_of_nonneg_right h (mul_self_nonneg _))
lemma Pot_const : Pot (fun _ => E) ψ ψ = E * ∫ x, ψ x ^ 2 := by simp [Pot, sq, integral_const_mul]
lemma Pot_mul : Pot V (fun x => χ x * ψ x) (fun x => χ x * ψ x) = Pot (fun x => χ x ^ 2 * V x) ψ ψ := by
  unfold Pot; congr 1; ext x; /-> x : Config N  ⊢ V x * ((fun x => χ x * ψ x) x * (fun x => χ x * ψ x) x) = (fun x => χ x ^ 2 * V x) x * (ψ x * ψ x) -/ ring
lemma QT_form (T : Finset (Fin N)) (E : ℝ) : ∃ S : Particles N, Weight S.potential ∧ ∀ φ ψ, Trial φ → Trial ψ → QT T E φ ψ = form S φ ψ := by
  have w : Weight fun x => VT T x - E := by fun_prop
  refine ⟨⟨fun i => if i ∈ T then 1 else 0, fun x => VT T x - E, fun _ => True⟩, w, fun φ ψ a b => ?_⟩
  --> φ ψ : Config N → ℝ;  a : Trial φ;  b : Trial ψ
  --> ⊢ QT T E φ ψ = form { mass := fun i => if i ∈ T then 1 else 0, potential := fun x => VT T x - E, Allowed := fun x => True } φ ψ
  rw [form_eq w a b, QT, ← Fintype.sum_ite_mem]
  --> ⊢ (∑ i, if i ∈ T then Kin i φ ψ else 0) + Pot (fun x => VT T x - E) φ ψ = ∑ i, ∑ k, (∫ (x : Config N), pd (unitOf i k) φ x * pd (unitOf i k) ψ x) / (2 * ….mass i) + ∫ (x : Fin N → Space), { mass := fun i => if i ∈ T then 1 else 0, potential := fun x => VT T x - E, Allowed := fun x => True }.potential x * (φ x * ψ x)
  congr 1; refine sum_congr rfl fun i _ => ?_
  --> i : Fin N;  x✝ : i ∈ univ  ⊢ (if i ∈ T then Kin i φ ψ else 0) = …
  by_cases h : i ∈ T <;> simp [h, Kin]
lemma QT_sum (s : Finset ι) {u : ι → Config N → ℝ} (a : ∀ i, Trial (u i)) (b : Trial ψ) :
    QT T E (fun x => ∑ i ∈ s, u i x) ψ = ∑ i ∈ s, QT T E (u i) ψ := by
  obtain ⟨S, w, h⟩ := QT_form T E
  --> S : Particles N;  w : Weight S.potential
  --> h : ∀ (φ ψ : Config N → ℝ), Trial φ → Trial ψ → QT T E φ ψ = form S φ ψ
  rw [h _ _ (by fun_prop) b]
  --> ⊢ form S (fun x => ∑ i ∈ s, u i x) ψ = ∑ i ∈ s, QT T E (u i) ψ
  simpa [h _ _ (a _) b] using form_sum w s (fun _ => 1) (fun i _ => a i) b
lemma QT_smul (c : ℝ) : QT T E (fun x => c * φ x) ψ = c * QT T E φ ψ := by
  simp only [QT, Kin, Pot, pd_const_mul, mul_assoc, mul_left_comm _ c, integral_const_mul, mul_div_assoc, ← mul_sum, mul_add]
lemma QT_neg : QT T E (fun x => -φ x) ψ = -QT T E φ ψ := by simpa using QT_smul (T := T) (E := E) (φ := φ) (ψ := ψ) (-1)
lemma QT_add (a : Trial φ) (b : Trial χ) (c : Trial ψ) : QT T E (fun x => φ x + χ x) ψ = QT T E φ ψ + QT T E χ ψ := by
  obtain ⟨S, w, h⟩ := QT_form T E
  --> S : Particles N;  w : Weight S.potential
  --> h : ∀ (φ ψ : Config N → ℝ), Trial φ → Trial ψ → QT T E φ ψ = form S φ ψ
  rw [h _ _ (by fun_prop) c, h _ _ a c, h _ _ b c, form_add w a b c]
lemma QT_sq (t : ℝ) (a : Trial φ) (b : Trial ψ) : QT T E (fun x => t * φ x + ψ x) (fun x => t * φ x + ψ x) =
    QT T E φ φ * (t * t) + 2 * QT T E φ ψ * t + QT T E ψ ψ := by
  have h (χ) (c : Trial χ) : QT T E χ (fun x => t * φ x + ψ x) = t * QT T E φ χ + QT T E ψ χ := by
    rw [QT_comm, QT_add (by fun_prop) b c, QT_smul]
  rw [h _ (by fun_prop), h _ a, h _ b, QT_comm (φ := ψ) (ψ := φ)]; /-> ⊢ t * (t * QT T E φ φ + QT T E φ ψ) + (t * QT T E φ ψ + QT T E ψ ψ) = … -/ ring
lemma QT_shift (E E') (a : Trial φ) (b : Trial ψ) : QT T E φ ψ = QT T E' φ ψ + Pot (fun _ => E' - E) φ ψ := by
  rw [QT, QT, add_assoc, Pot_add (by fun_prop) (by fun_prop) a b]; /-> ⊢ ∑ i ∈ T, Kin i φ ψ + Pot (fun x => VT T x - E) φ ψ = ∑ i ∈ T, Kin i φ ψ + Pot (fun x => VT T x - E' + (E' - E)) φ ψ -/ simp
lemma QT_mono {E E'} (a : Trial ψ) (h : E ≤ E') : QT T E' ψ ψ ≤ QT T E ψ ψ := by
  rw [QT_shift E E' a a, Pot_const]; /-> ⊢ QT T E' ψ ψ ≤ QT T E' ψ ψ + (E' - E) * ∫ (x : Config N), ψ x ^ 2 -/ exact le_add_of_nonneg_right (mul_nonneg (by linarith) (by positivity))
lemma sum_Iio (f : Fin N → Fin N → ℝ) (h : ∀ i j, f i j = f j i) (d : ∀ i, f i i = 0) :
    ∑ i, ∑ j ∈ Iio i, f i j = (∑ i, ∑ j, f i j) / 2 := …  -- left out, as it's much like another proof
lemma VT_univ (x : Config N) : VT univ x = coulomb nuclei x := by
  simp only [VT, coulomb, vv, sum_add_distrib, sum_sub_distrib, ← sum_div, sum_neg_distrib]
  --> ⊢ -∑ x_1, (List.map (fun n => n.1 / ‖x x_1 - n.2‖) nuclei).sum + (∑ i, ∑ j, 1 / ‖x i - x j‖) / 2 = ∑ x_1, ∑ j < x_1, 1 / ‖x x_1 - x j‖ - ∑ x_1, (List.map (fun n => n.1 / ‖x x_1 - n.2‖) nuclei).sum
  rw [sum_Iio _ (fun i j => by rw [norm_sub_rev]) (by simp)]; /-> ⊢ … = (∑ i, ∑ j, 1 / ‖x i - x j‖) / 2 - … -/ ring
abbrev Mo (n m : ℕ) := molecule n m nuclei
lemma reg (n m) : Regular (Mo n m) := regular_molecule ..
def EE (n m : ℕ) : ℝ := (Mo n m).groundEnergy - nuclearRepulsion nuclei
lemma QT_energy (m) (a : Trial ψ) : QT univ E ψ ψ = (Mo N m).energy ψ - (E + nuclearRepulsion nuclei) * ∫ x, ψ x ^ 2 := by
  rw [energy_eq (reg _ _).weight a, QT_shift E (-nuclearRepulsion nuclei) a a, Pot_const]
  --> ⊢ QT univ (-nuclearRepulsion nuclei) ψ ψ + (-nuclearRepulsion nuclei - E) * ∫ (x : Config N), ψ x ^ 2 = (∑ i, (∫ (x : Config N), gradSqOf i ψ x) / (2 * (Mo N m).mass i) + ∫ (x : Fin N → Space), (Mo N m).potential x * ψ x ^ 2) - …
  simp [QT, Kin_self a, molecule, Pot, VT_univ, sq]; /-> ⊢ (∑ x, (∫ (x_1 : Config N), gradSqOf x ψ x_1) / 2 + ∫ (x : Config N), (coulomb nuclei x + nuclearRepulsion nuclei) * (ψ x * ψ x)) + (-nuclearRepulsion nuclei - E) * ∫ (x : Config N), ψ x * ψ x = (∑ x, (∫ (x_1 : Config N), gradSqOf x ψ x_1) / 2 + ∫ (x : Fin N → Space), (coulomb nuclei x + nuclearRepulsion nuclei) * (ψ x * ψ x)) - (E + nuclearRepulsion nuclei) * ∫ (x : Config N), ψ x * ψ x -/ ring
lemma low (a : Trial ψ) (p : Pauli m ψ) : 0 ≤ QT univ (EE N m) ψ ψ := by
  have := ((reg N m).le_groundEnergy_iff.1 le_rfl).admits (reg N m).weight ((smoothable_pauli m).admits a p)
  --> this : (Mo N m).groundEnergy * ∫ (x : Config N), ψ x ^ 2 ≤ (Mo N m).energy ψ
  rw [QT_energy m a, EE]; /-> ⊢ 0 ≤ (Mo N m).energy ψ - ((Mo N m).groundEnergy - nuclearRepulsion nuclei + nuclearRepulsion nuclei) * ∫ (x : Config N), ψ x ^ 2 -/ linarith
def Anti (A : Finset (Fin N)) (ψ : Config N → ℝ) : Prop := ∀ i ∈ A, ∀ j ∈ A, i ≠ j → ∀ x, ψ (x ∘ Equiv.swap i j) = -ψ x
lemma VT_image {e : Fin n → Fin N} (he : e.Injective) (x : Config N) : VT (univ.image e) x = VT univ fun a => x (e a) := by
  simp only [VT, sum_image he.injOn]
lemma lift {A B : Finset (Fin N)} (d : Disjoint A B) (a : Trial ψ) (hA : Anti A ψ) (hB : Anti B ψ) :
    0 ≤ QT (A ∪ B) (EE (#A + #B) #A) ψ ψ := by
  have key (ψ) (t : Test ψ) (hA : Anti A ψ) (hB : Anti B ψ) : 0 ≤ QT (A ∪ B) (EE (#A + #B) #A) ψ ψ := by
    let e : Fin (#A + #B) → Fin N := Fin.append (A.orderEmbOfFin rfl) (B.orderEmbOfFin rfl)
    have he : e.Injective := Fin.append_injective_iff.2 ⟨RelEmbedding.injective _, RelEmbedding.injective _, fun i j => d.forall_ne_finset (by simp) (by simp)⟩
    have mem (i) : if i.val < #A then e i ∈ A else e i ∈ B := by
      induction i using Fin.addCases <;> simp [e]
    have im : univ.image e = A ∪ B := eq_of_subset_of_card_le (by intro i hi; obtain ⟨j, _, rfl⟩ := mem_image.1 hi; have := mem j; /-> j : Fin (#A + #B);  left✝ : j ∈ univ;  hi : e j ∈ image e univ;  this : if ↑j < #A then e j ∈ A else e j ∈ B  ⊢ e j ∈ A ∪ B -/ grind)
      (by rw [card_image_of_injective _ he]; /-> ⊢ #(A ∪ B) ≤ #univ -/ simp [d])
    have l := (Slice.Lifts.sum univ fun i _ => (lifts_gradSqOf t he i (w := fun _ => 1) (by fun_prop)).div_const 2).add
      ((Slice.several e he).lifts_mean t.rapid (v := fun x => VT univ x - EE (#A + #B) #A) (by fun_prop))
    --> l : (Slice.several e he).Lifts ψ (fun u => ∑ a, (∫ (y : Config (#A + #B)), 1 * gradSqOf a u y) / 2 + ∫ (y : Config (#A + #B)), (VT univ y - EE (#A + #B) #A) * u y ^ 2) (∑ a, (∫ (x : Config N), 1 * gradSqOf (e a) ψ x) / 2 + ∫ (x : Config N), (VT univ ((Slice.several e he).get x) - EE (#A + #B) #A) * ψ x ^ 2)
    have := Slice.Lifts.le .zero l fun x => by
      --> x : Config N
      --> ⊢ 0 ≤ ∑ a, (∫ (y : Config (#A + #B)), 1 * gradSqOf a (fun y => ψ ((Slice.several e he).put x y)) y) / 2 + ∫ (y : Config (#A + #B)), (VT univ y - EE (#A + #B) #A) * (fun y => ψ ((Slice.several e he).put x y)) y ^ 2
      have tt := ((Slice.several e he).test t x).trial
      --> tt : Trial fun y => ψ ((Slice.several e he).put x y)
      have := low (m := #A) tt fun i j ne h y => by
        --> i j : Fin (#A + #B);  ne : i ≠ j;  h : ↑i < #A ↔ ↑j < #A;  y : Fin (#A + #B) → Space
        --> ⊢ ψ ((Slice.several e he).put x (y ∘ ⇑(Equiv.swap i j))) = -ψ ((Slice.several e he).put x y)
        simp only [Slice.several_swap]
        --> ⊢ ψ ((Slice.several e he).put x y ∘ ⇑(Equiv.swap (e i) (e j))) = -ψ ((Slice.several e he).put x y)
        have a := mem i; have b := mem j; simp only [h] at a
        --> b : if ↑j < #A then e j ∈ A else e j ∈ B;  a : if ↑j < #A then e i ∈ A else e i ∈ B
        split_ifs at a b
        --> h✝ : ↑j < #A;  a : e i ∈ A;  b : e j ∈ A
        exacts [hA _ a _ b (he.ne ne) _, hB _ a _ b (he.ne ne) _]
      --> this : 0 ≤ QT univ (EE (#A + #B) #A) (fun y => ψ ((Slice.several e he).put x y)) fun y => ψ ((Slice.several e he).put x y)
      simpa [QT, Kin_self tt, Pot, sq] using this
    --> this : 0 ≤ ∑ a, (∫ (x : Config N), 1 * gradSqOf (e a) ψ x) / 2 + ∫ (x : Config N), (VT univ ((Slice.several e he).get x) - EE (#A + #B) #A) * ψ x ^ 2
    simpa [← im, QT, Kin_self t.trial, Pot, sq, VT_image he, sum_image he.injOn, Slice.several_get] using this
  obtain ⟨S, w, h⟩ := QT_form (A ∪ B) (EE (#A + #B) #A)
  --> S : Particles N;  w : Weight S.potential
  --> h : ∀ (φ ψ : Config N → ℝ), Trial φ → Trial ψ → QT (A ∪ B) (EE (#A + #B) #A) φ ψ = form S φ ψ
  have ap := a.approximates
  --> ap : Approximates (fun x => smoothing x ψ) ψ
  have sm (A) (h : Anti A ψ) (n) : Anti A (smoothing n ψ) := fun i hi j hj ne x => by
    --> d : Disjoint A✝ B;  hA : Anti A✝ ψ
    --> key : ∀ (ψ : Config N → ℝ), Test ψ → Anti A✝ ψ → Anti B ψ → 0 ≤ QT (A✝ ∪ B) (EE (#A✝ + #B) #A✝) ψ ψ
    --> h✝ : ∀ (φ ψ : Config N → ℝ), Trial φ → Trial ψ → QT (A✝ ∪ B) (EE (#A✝ + #B) #A✝) φ ψ = form S φ ψ
    --> h : Anti A ψ;  n : ℕ;  i : Fin N;  hi : i ∈ A;  j : Fin N;  hj : j ∈ A;  ne : i ≠ j
    --> x : Fin N → Space  ⊢ smoothing n ψ (x ∘ ⇑(Equiv.swap i j)) = -smoothing n ψ x
    simpa [smoothing_perm _ a, h i hi j hj ne] using smoothing_const_mul n (-1) ψ x
  rw [h _ _ a a]
  --> ⊢ 0 ≤ form S ψ ψ
  exact ge_of_tendsto' (ap.tendsto_form ap w) fun n => h _ _ (ap.test n).trial (ap.test n).trial ▸ key _ (ap.test n) (sm _ hA n) (sm _ hB n)
def Up (N m : ℕ) : Finset (Fin N) := {i | i.val < m}
@[simp] lemma mem_Up {i : Fin N} : i ∈ Up N m ↔ i.val < m := by simp [Up]
lemma card_Up (h : m ≤ N) : #(Up N m) = m := by simp [Up, Fin.card_filter_val_lt, h]
lemma EE_symm (a b : ℕ) : EE (b + a) b ≤ EE (a + b) a := by
  rw [EE, EE, le_sub_iff_add_le, (reg _ _).le_groundEnergy_iff]
  --> ⊢ AtLeast (Mo (a + b) a) ((Mo (b + a) b).groundEnergy - nuclearRepulsion nuclei + nuclearRepulsion nuclei)
  intro ψ t p
  --> ψ : (Fin (a + b) → Space) → ℝ;  t : Test ψ;  p : (Mo (a + b) a).Allowed ψ
  --> ⊢ … * ∫ (x : Fin (a + b) → Space), ψ x ^ 2 ≤ (Mo (a + b) a).energy ψ
  have := lift (A := (Up (a + b) a)ᶜ) disjoint_compl_left t.trial (fun i hi j hj ne => p i j ne (by simp at *; omega)) (fun i hi j hj ne => p i j ne (by simp at *; /-> i j : Fin (a + b);  ne : ¬i = j;  hi : ↑i < a;  hj : ↑j < a  ⊢ ↑i < a ↔ ↑j < a -/ omega))
  --> this : 0 ≤ QT ((Up (a + b) a)ᶜ ∪ Up (a + b) a) (EE (#(Up (a + b) a)ᶜ + #(Up (a + b) a)) #(Up (a + b) a)ᶜ) ψ ψ
  rw [card_compl, card_Up (by omega), Fintype.card_fin, Nat.add_sub_cancel_left] at this
  --> this : 0 ≤ QT ((Up (a + b) a)ᶜ ∪ Up (a + b) a) (EE (b + a) b) ψ ψ
  simpa [ union_comm, QT_energy a t.trial, EE] using this
def PT (m : ℕ) (T : Finset (Fin N)) (ψ : Config N → ℝ) : Prop := ∀ i ∈ T, ∀ j ∈ T, i ≠ j → (i.val < m ↔ j.val < m) → ∀ x, ψ (x ∘ Equiv.swap i j) = -ψ x
lemma lowT (a : Trial ψ) (p : PT m T ψ) : 0 ≤ QT T (EE #T #(T ∩ Up N m)) ψ ψ := by
  have := lift (A := T ∩ Up N m) (B := T \ Up N m) (disjoint_sdiff_inter _ _).symm a
    (fun i hi j hj ne => by simp at hi hj; exact p i hi.1 j hj.1 ne (by omega)) (fun i hi j hj ne => by simp at hi hj; /-> i j : Fin N;  ne : i ≠ j;  hi : i ∈ T ∧ m ≤ ↑i;  hj : j ∈ T ∧ m ≤ ↑j  ⊢ ∀ (x : Fin N → Space), ψ (x ∘ ⇑(Equiv.swap i j)) = -ψ x -/ exact p i hi.1 j hj.1 ne (by omega))
  --> this : 0 ≤ QT (T ∩ Up N m ∪ T \ Up N m) (EE (#(T ∩ Up N m) + #(T \ Up N m)) #(T ∩ Up N m)) ψ ψ
  rwa [card_inter_add_card_sdiff, union_comm, sdiff_union_inter] at this
def Barta (b : Space → ℝ) : Prop := Weight b ∧ ∀ u, Test u → ∫ y, b y * u y ^ 2 ≤ (∫ y, gradSq u y) / 2
lemma Barta.le {b} (h : Barta b) (a : Trial ψ) (i : Fin N) : Pot (fun x => b (x i)) ψ ψ ≤ Kin i ψ ψ := by
  obtain ⟨F, ap⟩ := a.exists_approximates
  --> F : ℕ → Config N → ℝ;  ap : Approximates F ψ
  rw [Kin_self a]
  --> ⊢ Pot (fun x => b (x i)) ψ ψ ≤ (∫ (x : Config N), gradSqOf i ψ x) / 2
  refine le_of_tendsto_of_tendsto' ((ap.value.mul ap.value).integral_mul (wc h.1 i)) ((ap.gradSqOf i).integral.div_const 2) fun n => ?_
  --> n : ℕ  ⊢ ∫ (x : Config N), b (x i) * (F n x * F n x) ≤ (∫ (x : Config N), gradSqOf i (F n) x) / 2
  have := ((Slice.one i).lifts_mean (ap.test n).rapid h.1).le ((lifts_gradSq (ap.test n) i (w := fun _ => 1) (by fun_prop)).div_const 2)
    fun x => by simpa only [one_mul] using h.2 _ ((Slice.one i).test (ap.test n) x)
  --> this : ∫ (x : Config N), b ((Slice.one i).get x) * F n x ^ 2 ≤ (∫ (x : Config N), 1 * gradSqOf i (F n) x) / 2
  simpa [sq] using this
def Rest (b : Space → ℝ) (T : Finset (Fin N)) (d : ℝ) (x : Config N) : ℝ := d + ∑ i ∈ Tᶜ, b (x i) + VT univ x - VT T x
lemma Rest_w {b} (h : Barta b) (T : Finset (Fin N)) (d) : Weight (Rest b T d) := by have := h.1; unfold Rest; /-> this : Weight b  ⊢ Weight fun x => d + ∑ i ∈ Tᶜ, b (x i) + VT univ x - VT T x -/ fun_prop
lemma drop {b} (h : Barta b) (a : Trial ψ) (T E d) : QT T (E + d) ψ ψ + Pot (Rest b T d) ψ ψ ≤ QT univ E ψ ψ := by
  have w := h.1
  --> w : Weight b
  have l := sum_le_sum fun i (_ : i ∈ Tᶜ) => h.le a i
  --> l : ∑ i ∈ Tᶜ, Pot (fun x => b (x i)) ψ ψ ≤ ∑ i ∈ Tᶜ, Kin i ψ ψ
  rw [Pot_sum _ (wc w) a] at l
  --> l : Pot (fun x => ∑ i ∈ Tᶜ, b (x i)) ψ ψ ≤ ∑ i ∈ Tᶜ, Kin i ψ ψ
  have : Pot (fun x => VT T x - (E + d)) ψ ψ + Pot (Rest b T d) ψ ψ = Pot (fun x => ∑ i ∈ Tᶜ, b (x i)) ψ ψ + Pot (fun x => VT univ x - E) ψ ψ := by
    rw [Pot_add (by fun_prop) (Rest_w h _ _) a a, Pot_add (by fun_prop) (by fun_prop) a a]; congr 1; ext x; unfold Rest; /-> x : Config N  ⊢ VT T x - (E + d) + (d + ∑ i ∈ Tᶜ, b (x i) + VT univ x - VT T x) = ∑ i ∈ Tᶜ, b (x i) + (VT univ x - E) -/ ring
  rw [QT, QT, ← sum_add_sum_compl T]; /-> ⊢ ∑ i ∈ T, Kin i ψ ψ + Pot (fun x => VT T x - (E + d)) ψ ψ + Pot (Rest b T d) ψ ψ ≤ ∑ i ∈ T, Kin i ψ ψ + ∑ i ∈ Tᶜ, Kin i ψ ψ + Pot (fun x => VT univ x - E) ψ ψ -/ linarith
def WW (i : Fin N) (x : Config N) : ℝ := ∑ j, 1 / ‖x i - x j‖
@[fun_prop] lemma WW_w (i : Fin N) : Weight (WW i) := by unfold WW; /-> ⊢ Weight fun x => ∑ j, 1 / ‖x i - x j‖ -/ fun_prop
lemma VT_erase (i) (x : Config N) : VT {i}ᶜ x = VT univ x - vv (x i) - WW i x := by
  simp [VT, WW, compl_singleton, sum_add_distrib, ← sum_div, norm_sub_rev _ (x i)]; /-> ⊢ ∑ x_1, vv (x x_1) - vv (x i) + (∑ x_1, ∑ x_2, ‖x x_1 - x x_2‖⁻¹ - ∑ x_1, ‖x i - x x_1‖⁻¹ - ∑ x_1, ‖x i - x x_1‖⁻¹) / 2 = ∑ x_1, vv (x x_1) + (∑ i, ∑ x_1, ‖x i - x x_1‖⁻¹) / 2 - vv (x i) - ∑ x_1, ‖x i - x x_1‖⁻¹ -/ ring
lemma QT_ims (c : Tempered χ) (a : Trial ψ) : QT univ E (fun x => χ x * ψ x) (fun x => χ x * ψ x) =
    QT univ E (fun x => χ x ^ 2 * ψ x) ψ + Pot (fun x => ∑ i, gradSqOf i χ x / 2) ψ ψ := by
  have k (i) : Kin i (fun x => χ x * ψ x) (fun x => χ x * ψ x) = Kin i (fun x => χ x ^ 2 * ψ x) ψ + Pot (fun x => gradSqOf i χ x / 2) ψ ψ := by
    simp only [gradSqOf, sum_div]
    --> ⊢ … = Kin i (fun x => χ x ^ 2 * ψ x) ψ + Pot (fun x => ∑ i_1, pd (unitOf i i_1) χ x ^ 2 / 2) ψ ψ
    rw [← Pot_sum _ (fun k => by fun_prop) a, Kin, Kin, ← sum_add_distrib]
    --> ⊢ ∑ k, (∫ (x : Config N), pd (unitOf i k) (fun x => χ x * ψ x) x * pd (unitOf i k) (fun x => χ x * ψ x) x) / 2 = ∑ x, ((∫ (x_1 : Config N), pd (unitOf i x) (fun x => χ x ^ 2 * ψ x) x_1 * pd (unitOf i x) ψ x_1) / 2 + Pot (fun x_1 => pd (unitOf i x) χ x_1 ^ 2 / 2) ψ ψ)
    refine sum_congr rfl fun k _ => ?_
    --> k : Fin 3;  x✝ : k ∈ univ
    --> ⊢ … = (∫ (x : Config N), pd (unitOf i k) (fun x => χ x ^ 2 * ψ x) x * pd (unitOf i k) ψ x) / 2 + Pot (fun x => pd (unitOf i k) χ x ^ 2 / 2) ψ ψ
    have : Rapid (pd (unitOf i k) fun x => χ x ^ 2 * ψ x) := .pd (by fun_prop) _
    rw [Pot, ← integral_div, ← integral_div, ← integral_add (by fun_prop) (by fun_prop)]
    --> ⊢ ∫ (a : Config N), pd (unitOf i k) (fun x => χ x * ψ x) a * pd (unitOf i k) (fun x => χ x * ψ x) a / 2 = ∫ (a : Config N), pd (unitOf i k) (fun x => χ x ^ 2 * ψ x) a * pd (unitOf i k) ψ a / 2 + pd (unitOf i k) χ a ^ 2 / 2 * (ψ a * ψ a)
    refine integral_congr_ae ?_
    --> ⊢ (fun a => …) =ᵐ[volume] fun a => …
    filter_upwards [c.ae_differentiableAt, a.ae_differentiableAt] with x h g
    --> x : Config N;  h : DifferentiableAt ℝ χ x;  g : DifferentiableAt ℝ ψ x
    --> ⊢ pd (unitOf i k) (fun x => χ x * ψ x) x * pd (unitOf i k) (fun x => χ x * ψ x) x / 2 = pd (unitOf i k) (fun x => χ x ^ 2 * ψ x) x * pd (unitOf i k) ψ x / 2 + pd (unitOf i k) χ x ^ 2 / 2 * (ψ x * ψ x)
    simp (disch := fun_prop) only [pd_mul, pd_pow]; /-> ⊢ (pd (unitOf i k) χ x * ψ x + χ x * pd (unitOf i k) ψ x) * (pd (unitOf i k) χ x * ψ x + χ x * pd (unitOf i k) ψ x) / 2 = (↑2 * χ x ^ (2 - 1) * pd (unitOf i k) χ x * ψ x + χ x ^ 2 * pd (unitOf i k) ψ x) * pd (unitOf i k) ψ x / 2 + … -/ ring
  rw [← Pot_sum _ (fun i => by fun_prop) a]
  --> ⊢ … = … + ∑ i, Pot (fun x => gradSqOf i χ x / 2) ψ ψ
  simp only [QT, k, sum_add_distrib]
  --> ⊢ (∑ x, Kin x (fun x => χ x ^ 2 * ψ x) ψ + ∑ x, Pot (fun x_1 => gradSqOf x χ x_1 / 2) ψ ψ + Pot (fun x => VT univ x - E) (fun x => χ x * ψ x) fun x => χ x * ψ x) = ∑ x, Kin x (fun x => χ x ^ 2 * ψ x) ψ + Pot (fun x => VT univ x - E) (fun x => χ x ^ 2 * ψ x) ψ + ∑ x, Pot (fun x_1 => gradSqOf x χ x_1 / 2) ψ ψ
  rw [add_right_comm]; congr 2; unfold Pot; congr 1; ext x; /-> x : Config N  ⊢ (fun x => VT univ x - E) x * ((fun x => χ x * ψ x) x * (fun x => χ x * ψ x) x) = (fun x => VT univ x - E) x * ((fun x => χ x ^ 2 * ψ x) x * ψ x) -/ ring
def AG (u b : Space → ℝ) (I : ℝ) (i : Fin N) (x : Config N) : ℝ := u (x i) ^ 2 * (I + b (x i) + vv (x i) + WW i x) - gradSq u (x i) / 2
lemma AG_w {u b} (hu : Tempered u) (h : Barta b) (I) (i : Fin N) : Weight (AG u b I i) := by
  have := h.1; have := wc (f := gradSq u) (by fun_prop) i; unfold AG; /-> this✝ : Weight b;  this : Weight fun x => gradSq u (x i)  ⊢ Weight fun x => u (x i) ^ 2 * (I + b (x i) + vv (x i) + WW i x) - gradSq u (x i) / 2 -/ fun_prop
lemma agmon {u b} (hu : Tempered u) (h : Barta b) (a : Trial ψ) (i E I) :
    QT {i}ᶜ (E + I) (fun x => u (x i) * ψ x) (fun x => u (x i) * ψ x) + Pot (AG u b I i) ψ ψ ≤ QT univ E (fun x => u (x i) ^ 2 * ψ x) ψ := by
  have c : Tempered fun x : Config N => u (x i) := by fun_prop
  have d := drop h (a.tempered_mul c) {i}ᶜ E I
  --> d : ((QT {i}ᶜ (E + I) (fun x => u (x i) * ψ x) fun x => u (x i) * ψ x) + Pot (Rest b {i}ᶜ I) (fun x => u (x i) * ψ x) fun x => u (x i) * ψ x) ≤ QT univ E (fun x => u (x i) * ψ x) fun x => u (x i) * ψ x
  rw [QT_ims c a, Pot_mul] at d
  --> d : … + Pot (fun x => u (x i) ^ 2 * Rest b {i}ᶜ I x) ψ ψ ≤ QT univ E (fun x => u (x i) ^ 2 * ψ x) ψ + Pot (fun x => ∑ i_1, gradSqOf i_1 (fun x => u (x i)) x / 2) ψ ψ
  have : Pot (AG u b I i) ψ ψ + Pot (fun x => ∑ j, gradSqOf j (fun x => u (x i)) x / 2) ψ ψ = Pot (fun x => u (x i) ^ 2 * Rest b {i}ᶜ I x) ψ ψ := by
    rw [Pot_add (AG_w hu h _ _) (by fun_prop) a a]
    --> ⊢ Pot (fun x => AG u b I i x + …) ψ ψ = …
    refine integral_congr_ae ?_
    --> ⊢ (fun x => … x * (ψ x * ψ x)) =ᵐ[volume] fun x => … x * (ψ x * ψ x)
    filter_upwards [ae_particle hu.ae_differentiableAt i] with x h
    --> x : Config N;  h : DifferentiableAt ℝ u (x i)
    --> ⊢ (AG u b I i x + …) * (ψ x * ψ x) = u (x i) ^ 2 * Rest b {i}ᶜ I x * (ψ x * ψ x)
    congr 1
    --> ⊢ AG u b I i x + ∑ j, gradSqOf j (fun x => u (x i)) x / 2 = u (x i) ^ 2 * Rest b {i}ᶜ I x
    simp [AG, Rest, VT_erase, gradSqOf, pd_particle _ _ _ h, ← sum_div, gradSq]; left; /-> ⊢ I + b (x i) + vv (x i) + WW i x = I + b (x i) + VT univ x - (VT univ x - vv (x i) - WW i x) -/ ring
  linarith
lemma PT_mul (p : Pauli m ψ) (u : Space → ℝ) (i) : PT m {i}ᶜ fun x => u (x i) * ψ x := by
  intro a ha b hb ne h x
  --> a : Fin N;  ha : a ∈ {i}ᶜ;  b : Fin N;  hb : b ∈ {i}ᶜ;  ne : a ≠ b;  h : ↑a < m ↔ ↑b < m
  --> x : Fin N → Space  ⊢ (fun x => u (x i) * ψ x) (x ∘ ⇑(Equiv.swap a b)) = -(fun x => u (x i) * ψ x) x
  simp at ha hb
  --> ha : ¬a = i;  hb : ¬b = i
  simp [p a b ne h, Equiv.swap_apply_of_ne_of_ne (Ne.symm ha) (Ne.symm hb)]
def Cov (m : ℕ) (G : Fin N → Config N → ℝ) (A : Finset (Fin N)) : Prop := ∀ a b : Fin N, a ≠ b → (a.val < m ↔ b.val < m) → ∀ i ∈ A, ∀ x, G i (x ∘ Equiv.swap a b) = -G (Equiv.swap a b i) x
def Inv (m : ℕ) (A : Finset (Fin N)) : Prop := A = Up N m ∨ A = univ
lemma Cov.pauli {G} (h : Cov m G T) (v : Inv m T) : Pauli m fun x => ∑ i ∈ T, G i x := by
  intro a b ne s x
  --> a b : Fin N;  ne : a ≠ b;  s : ↑a < m ↔ ↑b < m;  x : Fin N → Space
  --> ⊢ (fun x => ∑ i ∈ T, G i x) (x ∘ ⇑(Equiv.swap a b)) = -(fun x => ∑ i ∈ T, G i x) x
  simp only [← sum_neg_distrib]
  --> ⊢ ∑ i ∈ T, G i (x ∘ ⇑(Equiv.swap a b)) = ∑ x_1 ∈ T, -G x_1 x
  refine sum_equiv (Equiv.swap a b) (fun i => ?_) fun i hi => h a b ne s i hi x
  --> i : Fin N  ⊢ i ∈ T ↔ (Equiv.swap a b) i ∈ T
  rcases v with rfl | rfl <;> simp; /-> h : Cov m G (Up N m)  ⊢ ↑i < m ↔ ↑((Equiv.swap a b) i) < m -/ grind

abbrev NG (n m : ℕ) := nearGround (Mo n m)
lemma ng (n m) : ∀ᶠ ψ in NG n m, Test ψ ∧ Pauli m ψ ∧ ∫ x, ψ x ^ 2 = 1 :=
  (nearGround_state (lt_add_one _)).mono fun _ h => ⟨⟨h.1.1, h.1.2.1⟩, h.1.2.2⟩
lemma ng0 (n m) : Tendsto (fun ψ => QT univ (EE n m) ψ ψ) (NG n m) (𝓝 0) := by
  refine (tendsto_sub_nhds_zero_iff.2 (reg n m).tendsto_energy).congr' ((ng n m).mono fun ψ h => ?_)
  --> ψ : (Fin n → Space) → ℝ;  h : Test ψ ∧ Pauli m ψ ∧ ∫ (x : Fin n → Space), ψ x ^ 2 = 1
  --> ⊢ (Mo n m).energy ψ - (Mo n m).groundEnergy = (fun ψ => QT univ (EE n m) ψ ψ) ψ
  simp [QT_energy m h.1.trial, h.2.2, EE]
lemma QT_two (N E) : ∃ C, ∀ ψ : Config N → ℝ, Trial ψ → |QT univ E ψ ψ - (∑ i, ∫ x, gradSqOf i ψ x) / 2| ≤ 1 / 4 * (∑ i, ∫ x, gradSqOf i ψ x) + C * ∫ x, ψ x ^ 2 := by
  have M : Mild fun x : Config N => VT univ x - E := by simp only [VT_univ]; /-> ⊢ Mild fun x => coulomb nuclei x - E -/ fun_prop
  obtain ⟨C, h⟩ := M.small (1 / 4) (by norm_num)
  --> C : ℝ
  --> h : ∀ (ψ : Config N → ℝ), Test ψ → ∫ (x : Config N), |VT univ x - E| * ψ x ^ 2 ≤ (1 / 4 * ∑ i, ∫ (x : Config N), gradSqOf i ψ x) + C * ∫ (x : Config N), ψ x ^ 2
  refine ⟨C, fun ψ a => ?_⟩
  --> ψ : Config N → ℝ;  a : Trial ψ
  obtain ⟨F, ap⟩ := a.exists_approximates
  --> F : ℕ → Config N → ℝ;  ap : Approximates F ψ
  simp only [QT, Kin_self a, ← sum_div, add_sub_cancel_left, Pot, ← sq]
  --> ⊢ |∫ (x : Config N), (VT univ x - E) * ψ x ^ 2| ≤ …
  refine le_of_tendsto_of_tendsto' (ap.value.sq.integral_mul M.weight).abs (((tendsto_finsetSum _ fun i _ => (ap.gradSqOf i).integral).const_mul _).add (ap.value.sq.integral.const_mul _)) fun n => ?_
  --> n : ℕ
  --> ⊢ |∫ (x : Config N), (VT univ x - E) * F n x ^ 2| ≤ (1 / 4 * ∑ c, ∫ (x : Config N), gradSqOf c (F n) x) + C * ∫ (x : Config N), F n x ^ 2
  exact abs_integral_le_integral_abs.trans (by simpa using h _ (ap.test n))
def Bd (m : ℕ) (F : (Config N → ℝ) → Config N → ℝ) : Prop := ∃ C, ∀ᶠ ψ in NG N m, ∫ x, F ψ x ^ 2 ≤ C
variable {F G : (Config N → ℝ) → Config N → ℝ}
def Bd1 (m : ℕ) (F : (Config N → ℝ) → Config N → ℝ) : Prop := Bd m F ∧ ∀ i k, Bd m fun ψ => pd (unitOf i k) (F ψ)
lemma Bd1.id : Bd1 (N := N) m fun ψ => ψ := by
  obtain ⟨C, h⟩ := QT_two N (EE N m)
  --> C : ℝ
  --> h : ∀ (ψ : Config N → ℝ), Trial ψ → |QT univ (EE N m) ψ ψ - (∑ i, ∫ (x : Config N), gradSqOf i ψ x) / 2| ≤ (1 / 4 * ∑ i, ∫ (x : Config N), gradSqOf i ψ x) + C * ∫ (x : Config N), ψ x ^ 2
  refine ⟨⟨1, (ng N m).mono fun _ h => h.2.2.le⟩, fun i k => ⟨4 * C + 4, ?_⟩⟩
  --> i : Fin N;  k : Fin 3
  --> ⊢ ∀ᶠ (ψ : Config N → ℝ) in NG N m, ∫ (x : Config N), (fun ψ => pd (unitOf i k) ((fun ψ => ψ) ψ)) ψ x ^ 2 ≤ 4 * C + 4
  filter_upwards [ng N m, (ng0 N m).eventually_lt_const one_pos] with ψ ⟨t, _, o⟩ l
  --> ψ : Config N → ℝ;  t : Test ψ;  left✝ : Pauli m ψ;  o : ∫ (x : Fin N → Space), ψ x ^ 2 = 1
  --> l : QT univ (EE N m) ψ ψ < 1  ⊢ ∫ (x : Config N), pd (unitOf i k) ψ x ^ 2 ≤ 4 * C + 4
  have a := (abs_le.1 (h ψ t.trial)).1
  --> a : -((1 / 4 * ∑ i, ∫ (x : Config N), gradSqOf i ψ x) + C * ∫ (x : Config N), ψ x ^ 2) ≤ QT univ (EE N m) ψ ψ - (∑ i, ∫ (x : Config N), gradSqOf i ψ x) / 2
  have b := single_le_sum (f := fun i => ∫ x, gradSqOf i ψ x) (fun i _ => by unfold gradSqOf; positivity) (mem_univ i)
  --> b : ∫ (x : Config N), gradSqOf i ψ x ≤ ∑ x, ∫ (x_1 : Config N), gradSqOf x ψ x_1
  have c : ∫ x, pd (unitOf i k) ψ x ^ 2 ≤ ∫ x, gradSqOf i ψ x := integral_mono (by fun_prop) (by fun_prop) fun x =>
    single_le_sum (f := fun k => pd (unitOf i k) ψ x ^ 2) (fun _ _ => sq_nonneg _) (mem_univ k)
  rw [o] at a; /-> a : -(… + C * 1) ≤ … -/ linarith
lemma Bd.of {H} (f : Bd m F) (g : Bd m G) (a b : ℝ) (h : ∀ ψ, Test ψ → ∫ x, H ψ x ^ 2 ≤ a * (∫ x, F ψ x ^ 2) + b * ∫ x, G ψ x ^ 2) (ha : 0 ≤ a) (hb : 0 ≤ b) : Bd m H := by
  obtain ⟨C, f⟩ := f; obtain ⟨D, g⟩ := g
  --> C : ℝ;  f : ∀ᶠ (ψ : Config N → ℝ) in NG N m, ∫ (x : Config N), F ψ x ^ 2 ≤ C;  D : ℝ
  --> g : ∀ᶠ (ψ : Config N → ℝ) in NG N m, ∫ (x : Config N), G ψ x ^ 2 ≤ D
  use a * C + b * D
  --> ⊢ ∀ᶠ (ψ : Config N → ℝ) in NG N m, ∫ (x : Config N), H ψ x ^ 2 ≤ a * C + b * D
  filter_upwards [f, g, ng N m] with ψ f g t
  --> ψ : Config N → ℝ;  f : ∫ (x : Config N), F ψ x ^ 2 ≤ C;  g : ∫ (x : Config N), G ψ x ^ 2 ≤ D
  --> t : Test ψ ∧ Pauli m ψ ∧ ∫ (x : Fin N → Space), ψ x ^ 2 = 1
  exact (h ψ t.1).trans (by gcongr)
lemma Bd.sum (s : Finset ι) {F : ι → (Config N → ℝ) → Config N → ℝ} (f : ∀ i, Bd m (F i)) (r : ∀ i ψ, Test ψ → Rapid (F i ψ))
    (h : ∀ ψ, Test ψ → ∀ᵐ x, G ψ x = ∑ i ∈ s, F i ψ x) : Bd m G := by
  choose C f using f
  --> C : ι → ℝ;  f : ∀ (i : ι), ∀ᶠ (ψ : Config N → ℝ) in NG N m, ∫ (x : Config N), F i ψ x ^ 2 ≤ C i
  use #s * ∑ i ∈ s, C i
  --> ⊢ ∀ᶠ (ψ : Config N → ℝ) in NG N m, ∫ (x : Config N), G ψ x ^ 2 ≤ ↑(#s) * ∑ i ∈ s, C i
  filter_upwards [(eventually_all_finset s).2 fun i _ => f i, ng N m] with ψ f t
  --> ψ : Config N → ℝ;  f : ∀ i ∈ s, ∫ (x : Config N), F i ψ x ^ 2 ≤ C i
  --> t : Test ψ ∧ Pauli m ψ ∧ ∫ (x : Fin N → Space), ψ x ^ 2 = 1
  have r (i) : Integrable fun x => F i ψ x ^ 2 := by have := r i ψ t.1; /-> this : Rapid (F i ψ) -/ fun_prop
  refine (integral_mono_of_nonneg (.of_forall fun _ => sq_nonneg _) ((integrable_finsetSum s fun i _ => r i).const_mul #s) ((h ψ t.1).mono fun x h => by simpa only [h] using sq_sum_le_card_mul_sum_sq)).trans ?_
  --> ⊢ ∫ (a : Config N), ↑(#s) * ∑ i ∈ s, F i ψ a ^ 2 ≤ ↑(#s) * ∑ i ∈ s, C i
  rw [integral_const_mul, integral_finsetSum _ fun i _ => r i]; gcongr with i hi; /-> i : ι;  hi : i ∈ s  ⊢ ∫ (a : Config N), F i ψ a ^ 2 ≤ C i -/ exact f i hi
lemma small {F : Fin N → (Config N → ℝ) → Config N → ℝ} (v : Inv m T) (t : ∀ i ψ, Test ψ → Trial (F i ψ)) (b : ∀ i, Bd1 m (F i))
    (c : ∀ ψ, Pauli m ψ → Cov m (F · ψ) T) : Tendsto (fun ψ => ∑ i ∈ T, QT univ (EE N m) (F i ψ) ψ) (NG N m) (𝓝 0) := by
  let G := fun ψ x => ∑ i ∈ T, F i ψ x
  obtain ⟨A, hA⟩ : Bd m G := .sum T (fun i => (b i).1) (fun i ψ h => (t i ψ h).rapid) (by simp [G])
  have this (j k) : Bd m fun ψ => pd (unitOf j k) (G ψ) := .sum T (fun i => (b i).2 j k) (fun i ψ h => .pd (t i ψ h) _) fun ψ h =>
    (ae_all_iff.2 fun i => (t i ψ h).ae_differentiableAt).mono fun x h => pd_sum _ fun i _ => h i
  choose B hB using this
  --> B : Fin N → Fin 3 → ℝ
  --> hB : ∀ (j : Fin N) (k : Fin 3), ∀ᶠ (ψ : Config N → ℝ) in NG N m, ∫ (x : Config N), (fun ψ => pd (unitOf j k) (G ψ)) ψ x ^ 2 ≤ B j k
  obtain ⟨C, hC⟩ := QT_two N (EE N m)
  --> C : ℝ
  --> hC : ∀ (ψ : Config N → ℝ), Trial ψ → |QT univ (EE N m) ψ ψ - (∑ i, ∫ (x : Config N), gradSqOf i ψ x) / 2| ≤ (1 / 4 * ∑ i, ∫ (x : Config N), gradSqOf i ψ x) + C * ∫ (x : Config N), ψ x ^ 2
  have := ((ng0 N m).const_mul (3 / 4 * ∑ j, ∑ k, B j k + |C| * A)).sqrt
  --> this : Tendsto (fun x => √((3 / 4 * ∑ j, ∑ k, B j k + |C| * A) * QT univ (EE N m) x x)) (NG N m) (𝓝 √((3 / 4 * ∑ j, ∑ k, B j k + |C| * A) * 0))
  rw [mul_zero, Real.sqrt_zero] at this
  --> this : Tendsto (fun x => √((3 / 4 * ∑ j, ∑ k, B j k + |C| * A) * QT univ (EE N m) x x)) (NG N m) (𝓝 0)
  refine squeeze_zero_norm' ?_ this
  --> ⊢ ∀ᶠ (n : Config N → ℝ) in NG N m, ‖∑ i ∈ T, QT univ (EE N m) (F i n) n‖ ≤ √((3 / 4 * ∑ j, ∑ k, B j k + |C| * A) * QT univ (EE N m) n n)
  filter_upwards [ng N m, hA, eventually_all.2 fun j => eventually_all.2 (hB j)] with ψ ⟨s, p, _⟩ hA hB
  --> ψ : Config N → ℝ;  s : Test ψ;  p : Pauli m ψ;  right✝ : ∫ (x : Fin N → Space), ψ x ^ 2 = 1
  --> hA : ∫ (x : Config N), G ψ x ^ 2 ≤ A
  --> hB : ∀ (i : Fin N) (i_1 : Fin 3), ∫ (x : Config N), pd (unitOf i i_1) (G ψ) x ^ 2 ≤ B i i_1
  --> ⊢ ‖∑ i ∈ T, QT univ (EE N m) (F i ψ) ψ‖ ≤ √((3 / 4 * ∑ j, ∑ k, B j k + |C| * A) * QT univ (EE N m) ψ ψ)
  have t := fun i => t i ψ s
  --> t : ∀ (i : Fin N), Trial (F i ψ)
  have g : Trial (G ψ) := by fun_prop
  have pg : Pauli m (G ψ) := (c ψ p).pauli v
  rw [← QT_sum _ t s.trial]
  --> ⊢ ‖QT univ (EE N m) (fun x => ∑ i ∈ T, F i ψ x) ψ‖ ≤ …
  change |QT _ _ (G ψ) ψ| ≤ _
  --> ⊢ |QT univ (EE N m) (G ψ) ψ| ≤ √((3 / 4 * ∑ j, ∑ k, B j k + |C| * A) * QT univ (EE N m) ψ ψ)
  generalize G ψ = φ at *
  --> φ : Config N → ℝ;  hA : ∫ (x : Config N), φ x ^ 2 ≤ A
  --> hB : ∀ (i : Fin N) (i_1 : Fin 3), ∫ (x : Config N), pd (unitOf i i_1) φ x ^ 2 ≤ B i i_1;  g : Trial φ
  --> pg : Pauli m φ
  --> ⊢ |QT univ (EE N m) φ ψ| ≤ √((3 / 4 * ∑ j, ∑ k, B j k + |C| * A) * QT univ (EE N m) ψ ψ)
  have d := discrim_le_zero fun r => (low (m := m) (ψ := fun x => r * φ x + ψ x) (by fun_prop) fun i j ne h x => by
    --> r : ℝ;  i j : Fin N;  ne : i ≠ j;  h : ↑i < m ↔ ↑j < m;  x : Fin N → Space
    --> ⊢ (fun x => r * φ x + ψ x) (x ∘ ⇑(Equiv.swap i j)) = -(fun x => r * φ x + ψ x) x
    simp only [p i j ne h, pg i j ne h]; ring).trans_eq (QT_sq r g s.trial)
  --> d : discrim (QT univ (EE N m) φ φ) (2 * QT univ (EE N m) φ ψ) (QT univ (EE N m) ψ ψ) ≤ 0
  have h1 := (abs_le.1 (hC φ g)).2
  --> h1 : QT univ (EE N m) φ φ - (∑ i, ∫ (x : Config N), gradSqOf i φ x) / 2 ≤ (1 / 4 * ∑ i, ∫ (x : Config N), gradSqOf i φ x) + C * ∫ (x : Config N), φ x ^ 2
  have h2 : ∑ i, ∫ x, gradSqOf i φ x ≤ ∑ j, ∑ k, B j k := by
    simp (disch := fun_prop) only [gradSqOf, integral_finsetSum]; gcongr; /-> i✝ : Fin N;  a✝¹ : i✝ ∈ univ;  i : Fin 3;  a✝ : i ∈ univ  ⊢ ∫ (a : Config N), pd (unitOf i✝ i) φ a ^ 2 ≤ B i✝ i -/ apply hB
  have h3 : C * ∫ x, φ x ^ 2 ≤ |C| * A := by gcongr; /-> ⊢ C ≤ |C| -/ exact le_abs_self _
  have := low s.trial p
  --> this : 0 ≤ QT univ (EE N m) ψ ψ
  apply Real.abs_le_sqrt; unfold discrim at d; /-> d : (2 * QT univ (EE N m) φ ψ) ^ 2 - 4 * QT univ (EE N m) φ φ * QT univ (EE N m) ψ ψ ≤ 0  ⊢ QT univ (EE N m) φ ψ ^ 2 ≤ (3 / 4 * ∑ j, ∑ k, B j k + |C| * A) * QT univ (EE N m) ψ ψ -/ nlinarith
structure BL {X} [NormedAddCommGroup X] (u : X → ℝ) : Prop where
  lip : ∃ K, LipschitzWith K u
  bd : ∃ C, ∀ x, |u x| ≤ C
lemma BL.temp {X} [NormedAddCommGroup X] [NormedSpace ℝ X] {u : X → ℝ} (h : BL u) : Tempered u := h.lip.elim fun _ h => .of_lipschitz h
lemma small_w {u : Space → ℝ} (hu : BL u) (v : Inv m T) : Tendsto (fun ψ => ∑ i ∈ T, QT univ (EE N m) (fun x => u (x i) ^ 2 * ψ x) ψ) (NG N m) (𝓝 0) := by
  have tu := hu.temp
  --> tu : Tempered u
  refine small v (fun i ψ t => by fun_prop) (fun i => ?_) fun ψ p a b ne h i _ x => by simp [p a b ne h]
  --> i : Fin N  ⊢ Bd1 m fun ψ x => u (x i) ^ 2 * ψ x
  obtain ⟨⟨K, hK⟩, C, hC⟩ := hu
  --> K : NNReal;  hK : LipschitzWith K u;  C : ℝ;  hC : ∀ (x : Space), |u x| ≤ C
  have c (y) : u y ^ 2 ≤ C ^ 2 := by rw [← sq_abs]; gcongr; /-> ⊢ |u y| ≤ C -/ apply hC
  refine ⟨Bd1.id.1.of Bd1.id.1 ((C ^ 2) ^ 2) 0 (fun ψ t => ?_) (by positivity) le_rfl, fun j k =>
    (Bd1.id.2 j k).of Bd1.id.1 (2 * (C ^ 2) ^ 2) (8 * C ^ 2 * (K * 1 * ‖unitOf j k‖) ^ 2) (fun ψ t => ?_) (by positivity) (by positivity)⟩
  --> ψ : Config N → ℝ;  t : Test ψ
  --> ⊢ ∫ (x : Config N), (u (x i) ^ 2 * ψ x) ^ 2 ≤ ((C ^ 2) ^ 2 * ∫ (x : Config N), ψ x ^ 2) + 0 * ∫ (x : Config N), ψ x ^ 2
  · rw [zero_mul, add_zero, ← integral_const_mul]
    --> ⊢ ∫ (x : Config N), (u (x i) ^ 2 * ψ x) ^ 2 ≤ ∫ (a : Config N), (C ^ 2) ^ 2 * ψ a ^ 2
    exact integral_mono_of_nonneg (.of_forall fun _ => sq_nonneg _) (by fun_prop) (.of_forall fun x => by simp only [mul_pow]; /-> x : Config N  ⊢ (u (x i) ^ 2) ^ 2 * ψ x ^ 2 ≤ (C ^ 2) ^ 2 * ψ x ^ 2 -/ grw [c])
  --> j : Fin N;  k : Fin 3;  ψ : Config N → ℝ;  t : Test ψ
  --> ⊢ ∫ (x : Config N), pd (unitOf j k) ((fun ψ x => u (x i) ^ 2 * ψ x) ψ) x ^ 2 ≤ (2 * (C ^ 2) ^ 2 * ∫ (x : Config N), pd (unitOf j k) ((fun ψ => ψ) ψ) x ^ 2) + 8 * C ^ 2 * (↑K * 1 * ‖unitOf j k‖) ^ 2 * ∫ (x : Config N), ψ x ^ 2
  rw [← integral_const_mul, ← integral_const_mul, ← integral_add (by fun_prop) (by fun_prop)]
  --> ⊢ … ≤ ∫ (a : Config N), 2 * (C ^ 2) ^ 2 * pd (unitOf j k) ((fun ψ => ψ) ψ) a ^ 2 + … * ψ a ^ 2
  refine integral_mono_of_nonneg (.of_forall fun _ => sq_nonneg _) (by fun_prop) ?_
  --> ⊢ (fun x => …) ≤ᵐ[volume] fun a => …
  have tt : Tempered fun x : Config N => u (x i) := by fun_prop
  filter_upwards [tt.ae_differentiableAt, t.trial.ae_differentiableAt] with x a b
  --> x : Config N;  a : DifferentiableAt ℝ (fun x => u (x i)) x;  b : DifferentiableAt ℝ ψ x
  --> ⊢ pd (unitOf j k) (fun x => u (x i) ^ 2 * ψ x) x ^ 2 ≤ 2 * (C ^ 2) ^ 2 * pd (unitOf j k) ψ x ^ 2 + … * ψ x ^ 2
  have d : pd (unitOf j k) (fun x => u (x i)) x ^ 2 ≤ (K * 1 * ‖unitOf j k‖) ^ 2 := by
    rw [← sq_abs]; gcongr
    --> ⊢ |pd (unitOf j k) (fun x => u (x i)) x| ≤ ↑K * 1 * ‖unitOf j k‖
    exact ContinuousLinearMap.le_of_opNorm_le _ (norm_fderiv_le_of_lipschitz ℝ (hK.comp (LipschitzWith.eval (α := fun _ : Fin N => Space) i))) _
  rw [pd_mul (a.fun_pow 2) b, pd_pow a]
  --> ⊢ (↑2 * u (x i) ^ (2 - 1) * pd (unitOf j k) (fun x => u (x i)) x * ψ x + u (x i) ^ 2 * pd (unitOf j k) ψ x) ^ 2 ≤ …
  grw [← d, ← c (x i), add_sq_le]; apply le_of_eq; /-> ⊢ 2 * ((… * ψ x) ^ 2 + (u (x i) ^ 2 * pd (unitOf j k) ψ x) ^ 2) = 2 * (u (x i) ^ 2) ^ 2 * pd (unitOf j k) ψ x ^ 2 + 8 * u (x i) ^ 2 * pd (unitOf j k) (fun x => u (x i)) x ^ 2 * ψ x ^ 2 -/ ring
end QM.W
end
end

-- Module Num
def Num.Facts : Prop :=
  (∀ «g» : ℕ, «g» < (4 : ℕ) → ((1 : ℕ) = (Numerics.«gridOK» «g»))) ∧
  (((Numerics.«tg» (0 : ℕ)) = (-(1 : ℝ))) ∧ ((Numerics.«tg» (256 : ℕ)) = (1 : ℝ))) ∧
  (∀ «g» : ℕ, «g» < (4 : ℕ) → (∀ «c» : ℕ, «c» < ((Numerics.«gn» «g») + (1 : ℕ)) → (∀ «j» : ℕ, «j» < (256 : ℕ) → ((«c» < … (the rest restates the numerics in Lean)
section
noncomputable section
namespace QM.W
open Finset Filter Topology Numerics
end QM.W
end
end

-- Module Rad
section
noncomputable section
namespace QM.W
open Finset Filter Topology Numerics
variable {g c d j : ℕ} {r a b z : ℝ} {v : ℕ → ℝ} {y : Space}
lemma ok {P : Prop} [Decidable P] (h : 1 = if P then 1 else 0) : P := by by_contra n; /-> n : ¬P  ⊢ False -/ simp [n] at h
lemma mesh (h : Num.Facts) : tg 0 = -1 ∧ tg 256 = 1 := h.2.1
structure GO (g : ℕ) : Prop where
  z : gx g 0 = 0
  a : 1.8 ≤ gx g 60
  b : 1 ≤ gx g 30
  n : 60 ≤ gn g
  lt : ∀ c < gn g, gx g c < gx g (c + 1)
  v : ∀ c < gn g + 1, ∀ j < 256, c < 60 ∨ 1 = vOK g c j
lemma go (h : Num.Facts) (l : g < 4) : GO g := by
  obtain ⟨a, b, c, d, _, e⟩ := ok (h.1 g l); /-> a : gx g 0 = 0;  b : gx g 60 ≥ 1.8;  c : gx g 30 ≥ 1;  d : 60 ≤ gn g;  left✝ : gx g (gn g) ≥ 6;  e : ∀ c < gn g, gx g c < gx g (c + 1) -/ exact ⟨a, b, c, d, e, h.2.2.1 g l⟩
lemma GO.le (G : GO g) (h : c ≤ d) (l : d ≤ gn g) : gx g c ≤ gx g d := by
  induction d, h using Nat.le_induction with
  --> l : c ≤ gn g  ⊢ gx g c ≤ gx g c
  | base => rfl
  --> ih : d ≤ gn g → gx g c ≤ gx g d;  l : d + 1 ≤ gn g  ⊢ gx g c ≤ gx g (d + 1)
  | succ d _ ih => exact (ih (by omega)).trans (G.lt d l).le
structure In (g c : ℕ) (r : ℝ) : Prop where
  G : GO g
  n : c ≤ gn g
  lo : gx g c < r
  hi : c < gn g → r < gx g (c + 1)
lemma In.nn (h : In g c r) : 0 ≤ gx g c := h.G.z ▸ h.G.le c.zero_le h.n
lemma In.pos (h : In g c r) : 0 < r := h.nn.trans_lt h.lo
lemma In.wall (h : In g c r) (l : 60 ≤ c) : 0 < gx g c := by linarith [h.G.a, h.G.le l h.n]
lemma GO.ex (G : GO g) (p : 0 < r) (n : r ∉ Set.range (gx g)) : ∃ c, In g c r := by
  by_cases h : gx g (gn g) < r; /-> h : gx g (gn g) < r -/ · exact ⟨_, G, le_rfl, h, by simp⟩
  --> h : ¬gx g (gn g) < r
  obtain ⟨c, l, a, b⟩ := exists_mesh_cell (gx g) (m := gn g) (x := r) (by have := G.n; omega) ⟨G.z ▸ p.le, not_lt.1 h⟩
  --> c : ℕ;  l : c < gn g;  a : gx g c ≤ r;  b : r ≤ gx g (c + 1)
  exact ⟨c, G, l.le, a.lt_of_ne fun e => n ⟨_, e⟩, fun _ => b.lt_of_ne fun e => n ⟨_, e.symm⟩⟩
lemma GO.ae (G : GO g) : ∀ᵐ y : Space, ∃ c, In g c ‖y‖ := by
  filter_upwards [volume.ae_ne (0 : Space), ae_all_iff.2 fun c => measure_eq_zero_iff_ae_notMem.1 (Measure.addHaar_sphere volume (0 : Space) (gx g c))] with y a b
  --> y : Space;  a : y ≠ 0;  b : ∀ (i : ℕ), y ∉ Metric.sphere 0 (gx g i)
  exact G.ex (norm_pos_iff.2 a) fun ⟨c, e⟩ => b c (by simp [e])
lemma In.ev (h : In g c r) : ∀ᶠ s in 𝓝 r, In g c s := by
  filter_upwards [lt_mem_nhds h.lo, eventually_imp_distrib_left.2 fun l => gt_mem_nhds (h.hi l)] with s a b using ⟨h.G, h.n, a, b⟩
def pl (g : ℕ) (v : ℕ → ℝ) (r : ℝ) : ℝ := v 0 + ∑ c ∈ range (gn g), slp g c (v c) (v (c + 1)) * (min r (gx g (c + 1)) - min r (gx g c))
lemma In.eq (h : In g c r) (v) : pl g v r = v c + slp g c (v c) (v (nx g c)) * (r - gx g c) := by
  have k (d) (l : d ∈ range c) : slp g d (v d) (v (d + 1)) * (min r (gx g (d + 1)) - min r (gx g d)) = v (d + 1) - v d := by
    rw [mem_range] at l
    --> l : d < c
    have m := l.trans_le h.n
    --> m : d < gn g
    rw [min_eq_right ((h.G.le l h.n).trans h.lo.le), min_eq_right ((h.G.le l.le h.n).trans h.lo.le), slp, if_pos m, div_mul_cancel₀ _ (sub_pos.2 (h.G.lt d m)).ne']
  rw [pl, ← sum_range_add_sum_Ico _ h.n, sum_congr rfl k, sum_range_sub, sum_eq_single c]
  --> ⊢ v 0 + (v c - v 0 + slp g c (v c) (v (c + 1)) * (min r (gx g (c + 1)) - min r (gx g c))) = …
  · by_cases l : c < gn g
    --> l : c < gn g
    · rw [nx, if_pos l, min_eq_left (h.hi l).le, min_eq_right h.lo.le]; /-> ⊢ v 0 + (v c - v 0 + slp g c (v c) (v (c + 1)) * (r - gx g c)) = v c + slp g c (v c) (v (c + 1)) * (r - gx g c) -/ ring
    --> l : ¬c < gn g
    · simp [slp, l]
  --> ⊢ ∀ b ∈ Ico c (gn g), b ≠ c → slp g b (v b) (v (b + 1)) * (min r (gx g (b + 1)) - min r (gx g b)) = 0
  · intro d m ne; rw [mem_Ico] at m
    --> d : ℕ;  m : c ≤ d ∧ d < gn g;  ne : d ≠ c
    --> ⊢ slp g d (v d) (v (d + 1)) * (min r (gx g (d + 1)) - min r (gx g d)) = 0
    have := (h.hi (by omega)).le.trans (h.G.le (d := d) (by omega) m.2.le)
    --> this : r ≤ gx g d
    simp [this, this.trans (h.G.lt d m.2).le]
  --> ⊢ c ∉ Ico c (gn g) → slp g c (v c) (v (c + 1)) * (min r (gx g (c + 1)) - min r (gx g c)) = 0
  · intro m; simp at m; /-> m : gn g ≤ c -/ simp [slp, m.not_gt]
lemma In.der (h : In g c r) (v) : HasDerivAt (pl g v) (slp g c (v c) (v (nx g c))) r := by
  refine HasDerivAt.congr_of_eventuallyEq ?_ (h.ev.mono fun s h => h.eq v)
  --> ⊢ HasDerivAt (fun s => v c + slp g c (v c) (v (nx g c)) * (s - gx g c)) (slp g c (v c) (v (nx g c))) r
  simpa using ((hasDerivAt_id' r).sub_const (gx g c)).const_mul (slp g c (v c) (v (nx g c)))
def Bt (a b z : ℝ) : Prop := a ≤ z ∧ z ≤ b ∨ b ≤ z ∧ z ≤ a
lemma In.bt (h : In g c r) (v) : Bt (v c) (v (nx g c)) (pl g v r) := by
  rw [h.eq]; unfold slp nx Bt; split_ifs with l
  --> l : c < gn g
  --> ⊢ v c ≤ v c + (v (c + 1) - v c) / (gx g (c + 1) - gx g c) * (r - gx g c) ∧ v c + (v (c + 1) - v c) / (gx g (c + 1) - gx g c) * (r - gx g c) ≤ v (c + 1) ∨ v (c + 1) ≤ v c + (v (c + 1) - v c) / (gx g (c + 1) - gx g c) * (r - gx g c) ∧ v c + (v (c + 1) - v c) / (gx g (c + 1) - gx g c) * (r - gx g c) ≤ v c
  · have e := div_mul_cancel₀ (v (c + 1) - v c) (sub_pos.2 (h.G.lt c l)).ne'
    --> e : (v (c + 1) - v c) / (gx g (c + 1) - gx g c) * (gx g (c + 1) - gx g c) = v (c + 1) - v c
    have := h.lo; have := h.hi l
    --> this✝ : gx g c < r;  this : r < gx g (c + 1)
    generalize (v (c + 1) - v c) / _ = s at *
    --> s : ℝ;  e : s * (gx g (c + 1) - gx g c) = v (c + 1) - v c
    --> ⊢ v c ≤ v c + s * (r - gx g c) ∧ v c + s * (r - gx g c) ≤ v (c + 1) ∨ v (c + 1) ≤ v c + s * (r - gx g c) ∧ v c + s * (r - gx g c) ≤ v c
    rcases le_total 0 s with p | p
    --> p : 0 ≤ s
    · left; /-> ⊢ v c ≤ v c + s * (r - gx g c) ∧ v c + s * (r - gx g c) ≤ v (c + 1) -/ constructor <;> nlinarith
    --> p : s ≤ 0
    · right; /-> ⊢ v (c + 1) ≤ v c + s * (r - gx g c) ∧ v c + s * (r - gx g c) ≤ v c -/ constructor <;> nlinarith
  --> l : ¬c < gn g
  --> ⊢ v c ≤ v c + 0 * (r - gx g c) ∧ v c + 0 * (r - gx g c) ≤ v c ∨ v c ≤ v c + 0 * (r - gx g c) ∧ v c + 0 * (r - gx g c) ≤ v c
  · simp
lemma Bt.lo (h : Bt a b z) : sqlo a b ≤ z ^ 2 := by
  rw [sqlo, ← sq_abs z]; refine pow_le_pow_left₀ (le_max_left _ _) ?_ 2; unfold Bt at h; /-> h : a ≤ z ∧ z ≤ b ∨ b ≤ z ∧ z ≤ a  ⊢ max 0 (max (min a b) (-max a b)) ≤ |z| -/ grind
lemma Bt.hi (h : Bt a b z) : z ^ 2 ≤ sqhi a b := by
  simp only [sqhi, le_max_iff, sq_le_sq]; unfold Bt at h; /-> h : a ≤ z ∧ z ≤ b ∨ b ≤ z ∧ z ≤ a  ⊢ |z| ≤ |a| ∨ |z| ≤ |b| -/ grind
lemma sqlo_nn (a b) : 0 ≤ sqlo a b := sq_nonneg _
lemma In.zero (h : In g c r) {k} (l : c < k) (z : ∀ c < k + 1, v c = 0) : pl g v r = 0 := by
  have := h.bt v
  --> this : Bt (v c) (v (nx g c)) (pl g v r)
  rw [z c (by omega), z _ (by unfold nx; split_ifs <;> omega)] at this
  --> this : Bt 0 0 (pl g v r)
  unfold Bt at this; /-> this : 0 ≤ pl g v r ∧ pl g v r ≤ 0 ∨ 0 ≤ pl g v r ∧ pl g v r ≤ 0 -/ grind
lemma pl_bl (g v) : BL (pl g v) := by
  unfold pl
  --> ⊢ BL fun r => v 0 + ∑ c ∈ range (gn g), slp g c (v c) (v (c + 1)) * (min r (gx g (c + 1)) - min r (gx g c))
  induction gn g with
  --> ⊢ BL fun r => v 0 + ∑ c ∈ range 0, slp g c (v c) (v (c + 1)) * (min r (gx g (c + 1)) - min r (gx g c))
  | zero => exact ⟨⟨0, by simpa using LipschitzWith.const _⟩, |v 0|, by simp⟩
  | succ n ih =>
    --> n : ℕ
    --> ih : BL fun r => v 0 + ∑ c ∈ range n, slp g c (v c) (v (c + 1)) * (min r (gx g (c + 1)) - min r (gx g c))
    --> ⊢ BL fun r => v 0 + ∑ c ∈ range (n + 1), slp g c (v c) (v (c + 1)) * (min r (gx g (c + 1)) - min r (gx g c))
    obtain ⟨⟨K, l⟩, C, b⟩ := ih
    --> K : NNReal
    --> l : LipschitzWith K fun r => v 0 + ∑ c ∈ range n, slp g c (v c) (v (c + 1)) * (min r (gx g (c + 1)) - min r (gx g c))
    --> C : ℝ
    --> b : ∀ (x : ℝ), |v 0 + ∑ c ∈ range n, slp g c (v c) (v (c + 1)) * (min x (gx g (c + 1)) - min x (gx g c))| ≤ C
    simp only [sum_range_succ, ← add_assoc]
    --> ⊢ BL fun r => v 0 + ∑ c ∈ range n, … + slp g n (v n) (v (n + 1)) * (min r (gx g (n + 1)) - min r (gx g n))
    refine ⟨⟨_, l.add ((lipschitzWith_smul (slp g n (v n) (v (n + 1)))).comp ((LipschitzWith.id.min_const (gx g (n + 1))).sub (LipschitzWith.id.min_const (gx g n))))⟩, C + |slp g n (v n) (v (n + 1))| * |gx g (n + 1) - gx g n|, fun x => (abs_add_le _ _).trans (add_le_add (b x) ?_)⟩
    --> x : ℝ
    --> ⊢ |slp g n (v n) (v (n + 1)) * (min x (gx g (n + 1)) - min x (gx g n))| ≤ |slp g n (v n) (v (n + 1))| * |gx g (n + 1) - gx g n|
    rw [abs_mul]; refine mul_le_mul_of_nonneg_left ?_ (abs_nonneg _); clear b l; /-> ⊢ |min x (gx g (n + 1)) - min x (gx g n)| ≤ |gx g (n + 1) - gx g n| -/ grind
lemma BL.rad {f : ℝ → ℝ} (h : BL f) : BL fun y : Space => f ‖y‖ := ⟨h.lip.elim fun _ h => ⟨_, h.comp lipschitzWith_one_norm⟩, h.bd.imp fun _ h _ => h _⟩
lemma nsq (y : Space) : ‖y‖ ^ 2 = y 0 ^ 2 + y 1 ^ 2 + y 2 ^ 2 := by simp [EuclideanSpace.norm_sq_eq, Fin.sum_univ_three]
lemma dnorm (p : 0 < ‖y‖) : DifferentiableAt ℝ (fun y : Space => ‖y‖) y := differentiableAt_id.norm ℝ (norm_pos_iff.1 p)
lemma pd_rad {f : ℝ → ℝ} (p : 0 < ‖y‖) (h : HasDerivAt f a ‖y‖) (k) : pd (unit k) (fun y => f ‖y‖) y = a * (y k / ‖y‖) := by
  rw [pd_comp h (dnorm p)]; congr 1; /-> ⊢ pd (unit k) norm y = y.ofLp k / ‖y‖ -/ simpa using pd_norm k (norm_pos_iff.1 p)
lemma grad_rad {f : ℝ → ℝ} (p : 0 < ‖y‖) (h : HasDerivAt f a ‖y‖) : gradSq (fun y => f ‖y‖) y = a ^ 2 := by
  simp only [gradSq, pd_rad p h, Fin.sum_univ_three]; field_simp; /-> ⊢ a ^ 2 * (y.ofLp 0 ^ 2 + y.ofLp 1 ^ 2 + y.ofLp 2 ^ 2) = a ^ 2 * ‖y‖ ^ 2 -/ rw [nsq]
lemma uh_anti (h : a ≤ b) : uh b ≤ uh a := by unfold uh; /-> ⊢ max (1 / max b 1.8) (min 1.375 (min (1.81 - 1.12 * (b / 1.8)) (2.786 - 2.23 * (b / 1.8)))) ≤ max (1 / max a 1.8) (min 1.375 (min (1.81 - 1.12 * (a / 1.8)) (2.786 - 2.23 * (a / 1.8)))) -/ gcongr
lemma slow_bd {f : ℝ → ℝ} (R : Space) (m : Measurable f) (C) (h : ∀ r, |f r| ≤ C) : Slow fun y : Space => f ‖y - R‖ := .of_bounded (by fun_prop) C fun _ => h _
def wb (a : ℝ) (R y : Space) : ℝ := if ‖y - R‖ < a then 1 / 2 else 0
lemma slow_ite (a : ℝ) (R : Space) {f : Space → ℝ} (h : Slow f) : Slow fun y => if ‖y - R‖ < a then f y else 0 := by
  convert h.indicator (measurableSet_ball (x := R) (ε := a)) using 1
  --> ⊢ (fun y => if ‖y - R‖ < a then f y else 0) = (Metric.ball R a).indicator f
  ext y; /-> y : Space  ⊢ (if ‖y - R‖ < a then f y else 0) = (Metric.ball R a).indicator f y -/ simp [Set.indicator, dist_eq_norm]
@[fun_prop] lemma wb_s (a R) : Slow (wb a R) := slow_ite a R (by fun_prop)
def bh (R y : Space) : ℝ := 1 / ‖y - R‖ - uh ‖y - R‖
@[fun_prop] lemma bh_w (R) : Weight (bh R) := by
  refine .sub (by fun_prop) (slow_bd R (Antitone.measurable fun _ _ => uh_anti) 2 fun r => ?_).weight
  --> r : ℝ  ⊢ |uh r| ≤ 2
  unfold uh; rw [abs_of_nonneg (by positivity)]
  --> ⊢ max (1 / max r 1.8) (min 1.375 (min (1.81 - 1.12 * (r / 1.8)) (2.786 - 2.23 * (r / 1.8)))) ≤ 2
  exact max_le (by grw [← le_max_right]; norm_num) (min_le_of_left_le (by norm_num))
lemma uh_poly (t : ℝ) (a : 0 ≤ t) (b : t ≤ 1) : (6 * t - 5 * t ^ 2) / 1.8 + (1 - 3 * t ^ 2 + 2 * t ^ 3) ^ 2 ≤ min 1.375 (min (1.81 - 1.12 * t) (2.786 - 2.23 * t)) := by
  rw [show (1.8 : ℝ) = 9 / 5 by norm_num, div_div_eq_mul_div]
  --> ⊢ (6 * t - 5 * t ^ 2) * 5 / 9 + (1 - 3 * t ^ 2 + 2 * t ^ 3) ^ 2 ≤ …
  have B (l h : ℝ) (a : l ≤ t) (b : t ≤ h) (k : ℕ) (j : ℕ) : 0 ≤ (t - l) ^ k * (h - t) ^ j := mul_nonneg (pow_nonneg (by linarith) _) (pow_nonneg (by linarith) _)
  have : (0 ≤ t ∧ t ≤ 1/4) ∨ (1/4 ≤ t ∧ t ≤ 1/2) ∨ (1/2 ≤ t ∧ t ≤ 2/3) ∨ (2/3 ≤ t ∧ t ≤ 1) := by clear B; grind
  rcases this with h | h | h | h <;> have B := B _ _ h.1 h.2 <;> refine le_min ?_ (le_min ?_ ?_) <;>
    linarith [B 0 6, B 1 5, B 2 4, B 3 3, B 4 2, B 5 1, B 6 0]
lemma proton {u : Space → ℝ} (t : Test u) (R) : ∫ y, 2 * bh R y * u y ^ 2 ≤ ∫ y, wb 1.8 R y * gradSq u y := by
  refine barta_radial (C := {1.8}) (g := fun r => 1 - 3 * (min r 1.8 / 1.8) ^ 2 + 2 * (min r 1.8 / 1.8) ^ 3) (g' := fun r => if r < 1.8 then (-6 * (r / 1.8) + 6 * (r / 1.8) ^ 2) / 1.8 else 0)
    t R (by simp) (by fun_prop) (fun r _ ne => ?_) (by fun_prop) (slow_ite _ R (by fun_prop)).weight (by fun_prop) (by fun_prop) fun y r p e => ?_
  --> r : ℝ;  x✝ : r > 0;  ne : r ∉ {1.8}
  --> ⊢ HasDerivAt (fun r => 1 - 3 * (min r 1.8 / 1.8) ^ 2 + 2 * (min r 1.8 / 1.8) ^ 3) (if r < 1.8 then (-6 * (r / 1.8) + 6 * (r / 1.8) ^ 2) / 1.8 else 0) r
  · split_ifs with l
    --> l : r < 1.8  ⊢ HasDerivAt … (… / 1.8) r
    · have d := (hasDerivAt_id' r).div_const 1.8
      --> d : HasDerivAt (fun x => x / 1.8) (1 / 1.8) r
      refine (((((d.fun_pow 2).const_mul 3).const_sub 1).fun_add ((d.fun_pow 3).const_mul 2)).congr_deriv (by ring)).congr_of_eventuallyEq ((eventually_lt_nhds l).mono fun s h => by simp only [min_eq_left h.le])
    --> l : ¬r < 1.8  ⊢ HasDerivAt (fun r => 1 - 3 * (min r 1.8 / 1.8) ^ 2 + 2 * (min r 1.8 / 1.8) ^ 3) 0 r
    · exact (hasDerivAt_const r 0).congr_of_eventuallyEq ((eventually_gt_nhds ((not_lt.1 l).lt_of_ne' ne)).mono fun s h => by simp only [min_eq_right h.le]; /-> s : ℝ;  h : 1.8 < s  ⊢ 1 - 3 * (1.8 / 1.8) ^ 2 + 2 * (1.8 / 1.8) ^ 3 = 0 -/ norm_num)
  --> y : Space;  r : ℝ;  p : r > 0;  e : ‖y - R‖ = r
  --> ⊢ 0 ≤ wb 1.8 R y ∧ (wb 1.8 R y = 0 → 1 - 3 * (min r 1.8 / 1.8) ^ 2 + 2 * (min r 1.8 / 1.8) ^ 3 = 0) ∧ 2 * bh R y ≤ (if r < 1.8 then (-6 * (r / 1.8) + 6 * (r / 1.8) ^ 2) / 1.8 else 0) + 2 * (1 - 3 * (min r 1.8 / 1.8) ^ 2 + 2 * (min r 1.8 / 1.8) ^ 3) / r - (1 - 3 * (min r 1.8 / 1.8) ^ 2 + 2 * (min r 1.8 / 1.8) ^ 3) ^ 2 / wb 1.8 R y
  simp only [wb, bh, e]; split_ifs with l
  --> l : r < 1.8  ⊢ 0 ≤ 1 / 2 ∧ (1 / 2 = 0 → …) ∧ 2 * (1 / r - uh r) ≤ … + … - … / (1 / 2)
  · refine ⟨by norm_num, by norm_num, ?_⟩
    --> ⊢ 2 * (1 / r - uh r) ≤ (-6 * (r / 1.8) + 6 * (r / 1.8) ^ 2) / 1.8 + 2 * (1 - 3 * (min r 1.8 / 1.8) ^ 2 + 2 * (min r 1.8 / 1.8) ^ 3) / r - (1 - 3 * (min r 1.8 / 1.8) ^ 2 + 2 * (min r 1.8 / 1.8) ^ 3) ^ 2 / (1 / 2)
    have : _ ≤ uh r := le_max_of_le_right (uh_poly (r / 1.8) (by positivity) (by rw [div_le_one] <;> linarith))
    --> this : (6 * (r / 1.8) - 5 * (r / 1.8) ^ 2) / 1.8 + (1 - 3 * (r / 1.8) ^ 2 + 2 * (r / 1.8) ^ 3) ^ 2 ≤ uh r
    rw [min_eq_left l.le]; grw [← this]; apply le_of_eq; field_simp; /-> ⊢ 2 * (1.8 ^ 6 - r * (r * 1.8 ^ 3 * (6 * 1.8 - r * 5) + (1.8 * (1.8 ^ 2 - r ^ 2 * 3) + 2 * r ^ 3) ^ 2)) = 1.8 ^ 3 * (r ^ 2 * 6 * (-1.8 + r) + 2 * (1.8 * (1.8 ^ 2 - r ^ 2 * 3) + 2 * r ^ 3)) - 2 * r * (1.8 * (1.8 ^ 2 - r ^ 2 * 3) + 2 * r ^ 3) ^ 2 -/ ring
  --> l : ¬r < 1.8  ⊢ 0 ≤ 0 ∧ (0 = 0 → …) ∧ 2 * (1 / r - uh r) ≤ 0 + … - … / 0
  · have : _ ≤ uh r := le_max_left _ _
    --> this : 1 / max r 1.8 ≤ uh r
    rw [max_eq_left (not_lt.1 l)] at this
    --> this : 1 / r ≤ uh r
    rw [min_eq_right (not_lt.1 l)]; norm_num at this ⊢; /-> this : r⁻¹ ≤ uh r  ⊢ 2 * (r⁻¹ - uh r) ≤ 0 -/ linarith
def H1 : Space := !₂[1.816, 0, 2.429]
def H2 : Space := !₂[-1.816, 0, 2.429]
def H3 : Space := !₂[0, 0, -4.036]
lemma vv_eq (y) : vv y = -(6 / ‖y - !₂[0, 0, 1.333]‖ + 5 / ‖y - !₂[0, 0, -1.765]‖ + 1 / ‖y - H1‖ + 1 / ‖y - H2‖ + 1 / ‖y - H3‖) := by
  simp only [vv, nuclei, List.map_cons, List.map_nil, List.sum_cons, List.sum_nil, H1, H2, H3]; /-> ⊢ -(6 / ‖y - !₂[0, 0, 1.333]‖ + (5 / ‖y - !₂[0, 0, -1.765]‖ + (1 / ‖y - !₂[1.816, 0, 2.429]‖ + (1 / ‖y - !₂[0, 0, -4.036]‖ + (1 / ‖y - !₂[-1.816, 0, 2.429]‖ + 0))))) = -(… + 1 / ‖y - !₂[1.816, 0, 2.429]‖ + 1 / ‖y - !₂[-1.816, 0, 2.429]‖ + 1 / ‖y - !₂[0, 0, -4.036]‖) -/ ring
lemma nvec (a b c : ℝ) : ‖(!₂[a, b, c] : Space)‖ = √(a ^ 2 + b ^ 2 + c ^ 2) := by simp [EuclideanSpace.norm_eq, Fin.sum_univ_three]
lemma wb_le (y) : wb 1.8 H1 y + wb 1.8 H2 y + wb 1.8 H3 y ≤ wb 5.84 0 y := by
  have a (A B : Space) (h : 3.6 ^ 2 ≤ ‖A - B‖ ^ 2) : 3.6 ≤ ‖y - A‖ + ‖y - B‖ := (le_of_sq_le_sq h (norm_nonneg _)).trans (by rw [norm_sub_rev y]; /-> A B : Space;  h : 3.6 ^ 2 ≤ ‖A - B‖ ^ 2  ⊢ ‖A - B‖ ≤ ‖A - y‖ + ‖y - B‖ -/ exact norm_sub_le_norm_sub_add_norm_sub ..)
  have b (A : Space) (h : ‖A‖ ^ 2 ≤ 4.04 ^ 2) : ‖y‖ ≤ ‖y - A‖ + 4.04 := by linarith [le_of_sq_le_sq h (by norm_num), norm_sub_norm_le y A]
  have := a H1 H2 ?_; have := a H1 H3 ?_; have := a H2 H3 ?_; have := b H1 ?_; have := b H2 ?_; have := b H3 ?_
  --> this✝⁴ : 3.6 ≤ ‖y - H1‖ + ‖y - H2‖;  this✝³ : 3.6 ≤ ‖y - H1‖ + ‖y - H3‖
  --> this✝² : 3.6 ≤ ‖y - H2‖ + ‖y - H3‖;  this✝¹ : ‖y‖ ≤ ‖y - H1‖ + 4.04;  this✝ : ‖y‖ ≤ ‖y - H2‖ + 4.04
  --> this : ‖y‖ ≤ ‖y - H3‖ + 4.04
  · simp only [wb, sub_zero]; /-> ⊢ (((if ‖y - H1‖ < 1.8 then 1 / 2 else 0) + if ‖y - H2‖ < 1.8 then 1 / 2 else 0) + if ‖y - H3‖ < 1.8 then 1 / 2 else 0) ≤ if ‖y‖ < 5.84 then 1 / 2 else 0 -/ split_ifs <;> linarith
  --> this✝³ : 3.6 ≤ ‖y - H1‖ + ‖y - H2‖;  this✝² : 3.6 ≤ ‖y - H1‖ + ‖y - H3‖
  --> this✝¹ : 3.6 ≤ ‖y - H2‖ + ‖y - H3‖;  this✝ : ‖y‖ ≤ ‖y - H1‖ + 4.04;  this : ‖y‖ ≤ ‖y - H2‖ + 4.04
  --> ⊢ ‖H3‖ ^ 2 ≤ 4.04 ^ 2
  all_goals simp [nsq, H1, H2, H3]; norm_num
def br (f : ℝ → ℝ) (y : Space) : ℝ := deriv f ‖y‖ + 2 * f ‖y‖ / ‖y‖ - f ‖y‖ ^ 2 * (1 + 2 * wb 5.84 0 y)
def bb (f : ℝ → ℝ) (y : Space) : ℝ := br f y / 2 + (bh H1 y + bh H2 y + bh H3 y)
lemma GO.barta (G : GO g) (v) : Barta (bb (pl g v)) := by
  obtain ⟨K, l⟩ := (pl_bl g v).lip
  --> K : NNReal;  l : LipschitzWith K (pl g v)
  have s1 : Slow fun y : Space => deriv (pl g v) ‖y‖ := by simpa using slow_bd 0 (measurable_deriv _) K fun r => norm_deriv_le_of_lipschitz l
  have s2 := (pl_bl g v).rad.temp.slow
  --> s2 : Slow fun y => pl g v ‖y‖
  have w : Weight (br (pl g v)) := (s1.weight.add ((s2.const_mul 2).div_weight (by fun_prop))).sub ((s2.pow 2).mul (by fun_prop)).weight
  refine ⟨by unfold bb; fun_prop, fun u t => ?_⟩
  --> u : Space → ℝ;  t : Test u
  --> ⊢ ∫ (y : Space), bb (pl g v) y * u y ^ 2 ≤ (∫ (y : Space), gradSq u y) / 2
  have h := barta_radial (g := pl g v) (g' := deriv (pl g v)) (w := fun y => 1 - wb 5.84 0 y) t 0 (Set.countable_range (gx g)) l.continuous.continuousOn
    (fun r p n => (G.ex p n).elim fun c h => (h.der v).differentiableAt.hasDerivAt) (by simp only [sub_zero]; exact s2.div_weight (by fun_prop)) (by simpa using s1.weight) (by fun_prop) w
    fun y r p e => by rw [sub_zero] at e; simp only [br, wb, sub_zero, e]; /-> y : Space;  r : ℝ;  p : r > 0;  e : ‖y‖ = r  ⊢ (0 ≤ 1 - if r < 5.84 then 1 / 2 else 0) ∧ ((1 - if r < 5.84 then 1 / 2 else 0) = 0 → pl g v r = 0) ∧ deriv (pl g v) r + 2 * pl g v r / r - pl g v r ^ 2 * (1 + 2 * if r < 5.84 then 1 / 2 else 0) ≤ deriv (pl g v) r + 2 * pl g v r / r - pl g v r ^ 2 / (1 - if r < 5.84 then 1 / 2 else 0) -/ split_ifs <;> refine ⟨by norm_num, by norm_num, le_of_eq (by ring)⟩
  --> h : ∫ (x : Space), br (pl g v) x * u x ^ 2 ≤ ∫ (x : Space), (1 - wb 5.84 0 x) * gradSq u x
  have := add_le_add h (add_le_add (add_le_add (proton t H1) (proton t H2)) (proton t H3))
  --> this : (∫ (x : Space), br (pl g v) x * u x ^ 2) + (((∫ (y : Space), 2 * bh H1 y * u y ^ 2) + ∫ (y : Space), 2 * bh H2 y * u y ^ 2) + ∫ (y : Space), 2 * bh H3 y * u y ^ 2) ≤ (∫ (x : Space), (1 - wb 5.84 0 x) * gradSq u x) + (((∫ (y : Space), wb 1.8 H1 y * gradSq u y) + ∫ (y : Space), wb 1.8 H2 y * gradSq u y) + ∫ (y : Space), wb 1.8 H3 y * gradSq u y)
  simp (disch := fun_prop) only [← integral_add] at this
  --> this : ∫ (a : Space), br (pl g v) a * u a ^ 2 + (2 * bh H1 a * u a ^ 2 + 2 * bh H2 a * u a ^ 2 + 2 * bh H3 a * u a ^ 2) ≤ ∫ (a : Space), (1 - wb 5.84 0 a) * gradSq u a + (wb 1.8 H1 a * gradSq u a + wb 1.8 H2 a * gradSq u a + wb 1.8 H3 a * gradSq u a)
  rw [le_div_iff₀ two_pos, ← integral_mul_const]
  --> ⊢ ∫ (a : Space), bb (pl g v) a * u a ^ 2 * 2 ≤ ∫ (y : Space), gradSq u y
  refine le_trans (le_of_eq (by congr 1; ext; unfold bb; ring)) (this.trans (integral_mono (by fun_prop) (by fun_prop) fun y => ?_))
  --> y : Space
  --> ⊢ (1 - wb 5.84 0 y) * gradSq u y + (wb 1.8 H1 y * gradSq u y + wb 1.8 H2 y * gradSq u y + wb 1.8 H3 y * gradSq u y) ≤ gradSq u y
  have : 0 ≤ gradSq u y := by unfold gradSq; /-> ⊢ 0 ≤ ∑ k, pd (unit k) u y ^ 2 -/ positivity
  beta_reduce; nlinarith [wb_le y]
def dir (y : Space) : Space := ‖y‖⁻¹ • y
lemma dir_sq (p : 0 < ‖y‖) : dir y 0 ^ 2 + dir y 1 ^ 2 + dir y 2 ^ 2 = 1 := by rw [← nsq]; simp [dir, norm_smul, p.ne']
lemma dir_mul (p : 0 < ‖y‖) (k) : y k = ‖y‖ * dir y k := by simp [dir, p.ne']
def Ang (j : ℕ) (y : Space) : Prop := j < 256 ∧ dir y 2 ∈ Set.Icc (tg j) (tg (j + 1))
lemma In.dlo (h : In g c ‖y‖) (a b s R : ℝ) (l : a * dir y 0 + b * dir y 2 ≤ s) (e : R = a ^ 2 + b ^ 2) : dlo g c s R ≤ ‖y - !₂[a, 0, b]‖ := by
  have k : ‖y - !₂[a, 0, b]‖ ^ 2 = ‖y‖ ^ 2 - 2 * ‖y‖ * (a * dir y 0 + b * dir y 2) + R := by
    simp [nsq, e]; /-> ⊢ (y.ofLp 0 - a) ^ 2 + y.ofLp 1 ^ 2 + (y.ofLp 2 - b) ^ 2 = y.ofLp 0 ^ 2 + y.ofLp 1 ^ 2 + y.ofLp 2 ^ 2 - … + (a ^ 2 + b ^ 2) -/ linear_combination -2 * a * dir_mul h.pos 0 - 2 * b * dir_mul h.pos 2
  have m : max 0 (max (gx g c - s) (if c < gn g then s - gx g (c + 1) else 0)) ^ 2 ≤ (‖y‖ - s) ^ 2 := by
    rw [← sq_abs (_ - s)]; refine pow_le_pow_left₀ (le_max_left _ _) ?_ 2; have := h.lo; have := h.hi; clear k e l; /-> this✝ : gx g c < ‖y‖;  this : c < gn g → ‖y‖ < gx g (c + 1)  ⊢ max 0 (max (gx g c - s) (if c < gn g then s - gx g (c + 1) else 0)) ≤ |‖y‖ - s| -/ grind
  have n := norm_nonneg (y - !₂[a, 0, b])
  --> n : 0 ≤ ‖y - !₂[a, 0, b]‖
  rw [Numerics.dlo, sub_le_iff_le_add, Real.sqrt_le_left (by positivity)]
  --> ⊢ max 1e-6 (max 0 (max (gx g c - s) (if c < gn g then s - gx g (c + 1) else 0)) ^ 2 + R - s ^ 2) ≤ (‖y - !₂[a, 0, b]‖ + 1e-3) ^ 2
  apply max_le <;> nlinarith [h.pos]
lemma In.bv (h : In g c ‖y‖) (A : Ang j y) (l : 60 ≤ c) (v) : bg g c (v c) (v (nx g c)) - vb g c j ≤ bb (pl g v) y + vv y := by
  obtain ⟨pa, pb, H⟩ := ok ((h.G.v c (Nat.lt_succ_of_le h.n) j A.1).resolve_left (by omega))
  --> pa : 0 < Numerics.dlo g c (1.333 * tg (j + 1)) (1.333 ^ 2)
  --> pb : 0 < Numerics.dlo g c (-1.765 * tg j) (1.765 ^ 2)
  --> H : ∀ i < 16, uh (Numerics.dlo g c (2.429 * tg (j + 1) + 1.816 * (√(1 - sqlo (tg j) (tg (j + 1))) / 16 * ↑(i + 1))) 9.197897) + uh (Numerics.dlo g c (2.429 * tg (j + 1) - 1.816 * (√(1 - sqlo (tg j) (tg (j + 1))) / 16 * ↑i)) 9.197897) ≤ vb g c j - 6 / Numerics.dlo g c (1.333 * tg (j + 1)) (1.333 ^ 2) - 5 / Numerics.dlo g c (-1.765 * tg j) (1.765 ^ 2) - uh (Numerics.dlo g c (-4.036 * tg j) (4.036 ^ 2))
  obtain ⟨-, t0, t1⟩ := A
  --> t0 : tg j ≤ (dir y).ofLp 2;  t1 : (dir y).ofLp 2 ≤ tg (j + 1)
  obtain ⟨i, hi, x0, x1⟩ := exists_mesh_cell (fun i => √(1 - sqlo (tg j) (tg (j + 1))) / 16 * i) (m := 16) (x := |dir y 0|) (by simp)
    ⟨by simp, by simp; apply Real.abs_le_sqrt; /-> ⊢ (dir y).ofLp 0 ^ 2 ≤ 1 - sqlo (tg j) (tg (j + 1)) -/ linarith [dir_sq h.pos, Bt.lo (.inl ⟨t0, t1⟩), sq_nonneg (dir y 1)]⟩
  --> i : ℕ;  hi : i < 16;  x0 : √(1 - sqlo (tg j) (tg (j + 1))) / 16 * ↑i ≤ |(dir y).ofLp 0|
  --> x1 : |(dir y).ofLp 0| ≤ √(1 - sqlo (tg j) (tg (j + 1))) / 16 * ↑(i + 1)
  have k : uh ‖y - H1‖ + uh ‖y - H2‖ ≤ _ := le_trans (by
    --> ⊢ uh ‖y - H1‖ + uh ‖y - H2‖ ≤ uh (Numerics.dlo g c (2.429 * tg (j + 1) + 1.816 * (√(1 - sqlo (tg j) (tg (j + 1))) / 16 * ↑(i + 1))) 9.197897) + uh (Numerics.dlo g c (2.429 * tg (j + 1) - 1.816 * (√(1 - sqlo (tg j) (tg (j + 1))) / 16 * ↑i)) 9.197897)
    rcases abs_cases (dir y 0) with ⟨e, _⟩ | ⟨e, _⟩ <;> rw [e] at x0 x1
    on_goal 2 => rw [add_comm]
    --> x0 : √(1 - sqlo (tg j) (tg (j + 1))) / 16 * ↑i ≤ (dir y).ofLp 0
    --> x1 : (dir y).ofLp 0 ≤ √(1 - sqlo (tg j) (tg (j + 1))) / 16 * ↑(i + 1)
    --> e : |(dir y).ofLp 0| = (dir y).ofLp 0;  right✝ : 0 ≤ (dir y).ofLp 0
    all_goals exact add_le_add (uh_anti (h.dlo _ _ _ _ (by linarith) (by norm_num))) (uh_anti (h.dlo _ _ _ _ (by linarith) (by norm_num)))) (H i hi)
  --> k : uh ‖y - H1‖ + uh ‖y - H2‖ ≤ vb g c j - 6 / Numerics.dlo g c (1.333 * tg (j + 1)) (1.333 ^ 2) - 5 / Numerics.dlo g c (-1.765 * tg j) (1.765 ^ 2) - uh (Numerics.dlo g c (-4.036 * tg j) (4.036 ^ 2))
  have k1 := div_le_div_of_nonneg_left (a := 6) (by norm_num) pa (h.dlo 0 1.333 _ _ (by linarith) (by norm_num))
  --> k1 : 6 / ‖y - !₂[0, 0, 1.333]‖ ≤ 6 / Numerics.dlo g c (1.333 * tg (j + 1)) (1.333 ^ 2)
  have k2 := div_le_div_of_nonneg_left (a := 5) (by norm_num) pb (h.dlo 0 (-1.765) _ _ (by linarith) (by norm_num))
  --> k2 : 5 / ‖y - !₂[0, 0, -1.765]‖ ≤ 5 / Numerics.dlo g c (-1.765 * tg j) (1.765 ^ 2)
  have k3 : uh ‖y - H3‖ ≤ _ := uh_anti (h.dlo 0 (-4.036) (-4.036 * tg j) (4.036 ^ 2) (by linarith) (by norm_num))
  --> k3 : uh ‖y - H3‖ ≤ uh (Numerics.dlo g c (-4.036 * tg j) (4.036 ^ 2))
  suffices bg g c (v c) (v (nx g c)) ≤ br (pl g v) y / 2 by simp only [bb, bh, vv_eq]; /-> this : bg g c (v c) (v (nx g c)) ≤ br (pl g v) y / 2  ⊢ … ≤ br (pl g v) y / 2 + (1 / ‖y - H1‖ - uh ‖y - H1‖ + (1 / ‖y - H2‖ - uh ‖y - H2‖) + (1 / ‖y - H3‖ - uh ‖y - H3‖)) + -(6 / ‖y - !₂[0, 0, 1.333]‖ + 5 / ‖y - !₂[0, 0, -1.765]‖ + 1 / ‖y - H1‖ + 1 / ‖y - H2‖ + 1 / ‖y - H3‖) -/ linarith
  have b := h.bt v
  --> b : Bt (v c) (v (nx g c)) (pl g v ‖y‖)
  have m : min (v c) (v (nx g c)) ≤ pl g v ‖y‖ := by rcases b with b | b <;> simp [b.1]
  rw [bg, br, (h.der v).deriv]
  --> ⊢ (slp g c (v c) (v (nx g c)) / 2 + min (min (v c) (v (nx g c)) / gx g c) (if c < gn g then min (v c) (v (nx g c)) / gx g (c + 1) else 0) - sqhi (v c) (v (nx g c)) * if gx g c < 5.84 then 1 else 1 / 2) ≤ (slp g c (v c) (v (nx g c)) + 2 * pl g v ‖y‖ / ‖y‖ - pl g v ‖y‖ ^ 2 * (1 + 2 * wb 5.84 0 y)) / 2
  generalize min (v c) (v (nx g c)) = z at *
  --> z : ℝ;  m : z ≤ pl g v ‖y‖
  --> ⊢ (slp g c (v c) (v (nx g c)) / 2 + min (z / gx g c) (if c < gn g then z / gx g (c + 1) else 0) - …) ≤ …
  have p := h.pos; have w := h.wall l
  --> p : 0 < ‖y‖;  w : 0 < gx g c
  have a1 : min (z / gx g c) (if c < gn g then z / gx g (c + 1) else 0) ≤ pl g v ‖y‖ / ‖y‖ := by
    grw [← m]
    --> ⊢ min (z / gx g c) (if c < gn g then z / gx g (c + 1) else 0) ≤ z / ‖y‖
    rcases le_total 0 z with s | s
    --> s : 0 ≤ z
    · apply min_le_of_right_le; split_ifs with n; /-> n : c < gn g  ⊢ z / gx g (c + 1) ≤ z / ‖y‖ -/ exacts [div_le_div_of_nonneg_left s p (h.hi n).le, by positivity]
    --> s : z ≤ 0
    · apply min_le_of_left_le; rw [div_le_div_iff₀ w p]; /-> ⊢ z * ‖y‖ ≤ z * gx g c -/ exact mul_le_mul_of_nonpos_left h.lo.le s
  generalize min (z / gx g c) _ = q at *
  --> q : ℝ;  a1 : q ≤ pl g v ‖y‖ / ‖y‖  ⊢ (slp g c (v c) (v (nx g c)) / 2 + q - …) ≤ …
  simp only [wb, sub_zero, mul_div_assoc]; /-> ⊢ … ≤ (slp g c (v c) (v (nx g c)) + 2 * (pl g v ‖y‖ / ‖y‖) - pl g v ‖y‖ ^ 2 * (1 + 2 * if ‖y‖ < 5.84 then 1 / 2 else 0)) / 2 -/ split_ifs <;> linarith [b.hi, h.lo, sq_nonneg (pl g v ‖y‖)]
lemma mm_le {w x : ℝ} (p : 0 ≤ w) (l : a ≤ w) (h : w ≤ b) (k : z ≤ x) : mm a b z ≤ w * x := by
  rcases le_total 0 z with s | s
  --> s : 0 ≤ z
  exacts [min_le_of_left_le (by nlinarith), min_le_of_right_le (by nlinarith)]
def U (p : ℕ) (y : Space) : ℝ := pl (gid p) (uu p) ‖y‖
def BB (p : ℕ) := bb (pl (gid p) (gg p))
lemma In.ag {p} (h : In (gid p) c ‖y‖) (A : Ang j y) (z : ∀ c < 61, uu p c = 0) (I) : ag p I c j ≤ U p y ^ 2 * (I + BB p y + vv y) - gradSq (U p) y / 2 := by
  unfold U Numerics.ag BB; rw [grad_rad h.pos (h.der _)]; refine sub_le_sub_right ?_ _
  --> ⊢ (if c < 60 then 0 else mm (sqlo (uu p c) (uu p (nx (gid p) c))) (sqhi (uu p c) (uu p (nx (gid p) c))) (I + bg (gid p) c (gg p c) (gg p (nx (gid p) c)) - vb (gid p) c j)) ≤ pl (gid p) (uu p) ‖y‖ ^ 2 * (I + bb (pl (gid p) (gg p)) y + vv y)
  split_ifs with l
  --> l : c < 60  ⊢ 0 ≤ pl (gid p) (uu p) ‖y‖ ^ 2 * (I + bb (pl (gid p) (gg p)) y + vv y)
  · simp [h.zero l z]
  --> l : ¬c < 60
  --> ⊢ mm (sqlo (uu p c) (uu p (nx (gid p) c))) (sqhi (uu p c) (uu p (nx (gid p) c))) (I + bg (gid p) c (gg p c) (gg p (nx (gid p) c)) - vb (gid p) c j) ≤ pl (gid p) (uu p) ‖y‖ ^ 2 * (I + bb (pl (gid p) (gg p)) y + vv y)
  · exact mm_le (sq_nonneg _) (h.bt _).lo (h.bt _).hi (by linarith [h.bv A (not_lt.1 l) (gg p)])
lemma GO.aes (G : GO g) (F : Num.Facts) (N) : ∀ᵐ x : Config N, (∀ i j, i ≠ j → x i ≠ x j) ∧ ∃ c j : Fin N → ℕ, ∀ i, In g (c i) ‖x i‖ ∧ Ang (j i) (x i) := by
  filter_upwards [ae_distinct, ae_all_iff.2 fun i : Fin N => ae_particle G.ae i] with x d h
  --> x : Config N;  d : ∀ (i j : Fin N), i ≠ j → x i ≠ x j;  h : ∀ (i : Fin N), ∃ c, In g c ‖x i‖
  choose c h using h
  --> c : Fin N → ℕ;  h : ∀ (i : Fin N), In g (c i) ‖x i‖
  have k (i) : ∃ j, Ang j (x i) := exists_mesh_cell tg (by simp) (by
    --> i : Fin N  ⊢ (dir (x i)).ofLp 2 ∈ Set.Icc (tg 0) (tg 256)
    rw [(mesh F).1, (mesh F).2]; have := dir_sq (h i).pos; /-> this : (dir (x i)).ofLp 0 ^ 2 + (dir (x i)).ofLp 1 ^ 2 + (dir (x i)).ofLp 2 ^ 2 = 1  ⊢ (dir (x i)).ofLp 2 ∈ Set.Icc (-1) 1 -/ exact abs_le_of_sq_le_sq' (by nlinarith) zero_le_one)
  choose j k using k
  --> j : Fin N → ℕ;  k : ∀ (i : Fin N), Ang (j i) (x i)
  exact ⟨d, c, j, fun i => ⟨h i, k i⟩⟩
end QM.W
end
end

-- Module Harm
section
noncomputable section
namespace QM.W
open Finset Filter Topology Numerics
variable {l g : ℕ} {y : Space}
open Real
abbrev Ms (l : ℕ) := Finset.Icc (-l : ℤ) l
def cl (l : ℕ) : ℝ := (2 * l + 1) / (4 * π)
lemma sum_sym (f : ℤ → ℝ) (l) : ∑ m ∈ Ms l, f m = f 0 + ∑ k ∈ range l, (f (k + 1) + f (-(k + 1))) := by
  induction l with
  --> ⊢ ∑ m ∈ Ms 0, f m = f 0 + ∑ k ∈ range 0, (f (↑k + 1) + f (-(↑k + 1)))
  | zero => simp [Ms]
  | succ l ih =>
    --> ih : ∑ m ∈ Ms l, f m = f 0 + ∑ k ∈ range l, (f (↑k + 1) + f (-(↑k + 1)))
    --> ⊢ ∑ m ∈ Ms (l + 1), f m = f 0 + ∑ k ∈ range (l + 1), (f (↑k + 1) + f (-(↑k + 1)))
    rw [show Ms (l + 1) = insert (l + 1 : ℤ) (insert (-(l + 1) : ℤ) (Ms l)) by ext; simp; omega, sum_insert (by simp; omega), sum_insert (by simp), ih, sum_range_succ]; /-> ⊢ f (↑l + 1) + (f (-(↑l + 1)) + (f 0 + ∑ k ∈ range l, (f (↑k + 1) + f (-(↑k + 1))))) = f 0 + (∑ x ∈ range l, (f (↑x + 1) + f (-(↑x + 1))) + (f (↑l + 1) + f (-(↑l + 1)))) -/ ring
lemma unsold (h : l < 7) (y) : ∑ m ∈ Ms l, solidHarmonic l m y ^ 2 = cl l * (‖y‖ ^ 2) ^ l := by
  have p (k : ℕ) : solidHarmonic l (k + 1) y ^ 2 + solidHarmonic l (-(k + 1)) y ^ 2 = (2 * l + 1) * (l - (k + 1)).factorial / (2 * π * (l + (k + 1)).factorial) * legendreFactor (k + 1) (y 2) (‖y‖ ^ 2) (l - (k + 1)) ^ 2 * (‖y‖ ^ 2 - y 2 ^ 2) ^ (k + 1) := by
    have e : ‖y‖ ^ 2 - y 2 ^ 2 = Complex.normSq (y 0 + y 1 * Complex.I) := by rw [Complex.normSq_add_mul_I, nsq]; /-> ⊢ y.ofLp 0 ^ 2 + y.ofLp 1 ^ 2 + y.ofLp 2 ^ 2 - y.ofLp 2 ^ 2 = y.ofLp 0 ^ 2 + y.ofLp 1 ^ 2 -/ ring
    simp only [solidHarmonic, Int.natAbs_neg, show (k + 1 : ℤ).natAbs = k + 1 by omega, mul_pow]
    rw [if_neg (by omega), if_pos (by omega), if_neg (by omega), if_neg (by omega), sq_sqrt (by positivity), e, ← map_pow, Complex.normSq_apply]; simp; ring
  rw [sum_sym]; simp only [p]
  --> ⊢ solidHarmonic l 0 y ^ 2 + ∑ x ∈ range l, (2 * ↑l + 1) * ↑(l - (x + 1)).factorial / (2 * π * ↑(l + (x + 1)).factorial) * legendreFactor (x + 1) (y.ofLp 2) (‖y‖ ^ 2) (l - (x + 1)) ^ 2 * (‖y‖ ^ 2 - y.ofLp 2 ^ 2) ^ (x + 1) = cl l * (‖y‖ ^ 2) ^ l
  rw [solidHarmonic, mul_pow, sq_sqrt (by positivity), cl]
  --> ⊢ (2 * ↑l + 1) * ↑(l - Int.natAbs 0).factorial / ((if 0 = 0 then 4 else 2) * π * ↑(l + Int.natAbs 0).factorial) * (legendreFactor (Int.natAbs 0) (y.ofLp 2) (‖y‖ ^ 2) (l - Int.natAbs 0) * ((if 0 ≤ 0 then 1 else -Complex.I) * (↑(y.ofLp 0) + ↑(y.ofLp 1) * Complex.I) ^ Int.natAbs 0).re) ^ 2 + … = (2 * ↑l + 1) / (4 * π) * (‖y‖ ^ 2) ^ l
  generalize ‖y‖ ^ 2 = s; clear p
  --> s : ℝ
  --> ⊢ … * (legendreFactor (Int.natAbs 0) (y.ofLp 2) s (l - Int.natAbs 0) * …) ^ 2 + ∑ x ∈ range l, … * legendreFactor (x + 1) (y.ofLp 2) s (l - (x + 1)) ^ 2 * (s - y.ofLp 2 ^ 2) ^ (x + 1) = (2 * ↑l + 1) / (4 * π) * s ^ l
  interval_cases l <;> simp [sum_range_succ, legendreFactor, prod_range_succ, Nat.factorial] <;> field_simp <;> ring
lemma unsold1 (h : l < 7) (y) (k) : ∑ m ∈ Ms l, solidHarmonic l m y * pd (unit k) (solidHarmonic l m) y = cl l * l * ((‖y‖ ^ 2) ^ (l - 1) * y k) := by
  have n : pd (unit k) (fun y => ‖y‖ ^ 2) y = 2 * y k := by simpa using pd_norm_sq k 0 y
  have := congrArg (pd (unit k) · y) (funext (unsold h))
  --> this : pd (unit k) (fun x => ∑ m ∈ Ms l, solidHarmonic l m x ^ 2) y = pd (unit k) (fun x => cl l * (‖x‖ ^ 2) ^ l) y
  have d (m) : DifferentiableAt ℝ (solidHarmonic l m) y := (by fun_prop : ContDiff ℝ (⊤ : ℕ∞) _).differentiable (by simp) y
  beta_reduce at this
  rw [pd_sum _ fun m _ => (d m).fun_pow 2, pd_const_mul, pd_pow (by fun_prop), n] at this
  --> this : ∑ i ∈ Ms l, pd (unit k) (fun i_1 => solidHarmonic l i i_1 ^ 2) y = cl l * (↑l * (‖y‖ ^ 2) ^ (l - 1) * (2 * y.ofLp k))
  simp [pd_pow (d _), mul_assoc, ← mul_sum] at this; /-> this : 2 * ∑ i ∈ Ms l, solidHarmonic l i y * pd (unit k) (solidHarmonic l i) y = cl l * (↑l * ((‖y‖ ^ 2) ^ (l - 1) * (2 * y.ofLp k))) -/ linarith
lemma unsold2 (h : l < 7) (y) : (∑ m ∈ Ms l, gradSq (solidHarmonic l m) y) * ‖y‖ ^ 2 = cl l * l * (2 * l + 1) * (‖y‖ ^ 2) ^ l := by
  have s (m) : ContDiff ℝ (⊤ : ℕ∞) (solidHarmonic l m) := by fun_prop
  have d (m) := (s m).differentiable (by simp) y
  --> d : ∀ (m : ℤ), DifferentiableAt ℝ (solidHarmonic l m) y
  have e (k) : ∑ m ∈ Ms l, (pd (unit k) (solidHarmonic l m) y ^ 2 + solidHarmonic l m y * pd (unit k) (pd (unit k) (solidHarmonic l m)) y) = cl l * l * ((l - 1 : ℕ) * (‖y‖ ^ 2) ^ (l - 1 - 1) * (2 * y k) * y k + (‖y‖ ^ 2) ^ (l - 1)) := by
    have n : pd (unit k) (fun y => ‖y‖ ^ 2) y = 2 * y k := by simpa using pd_norm_sq k 0 y
    have d' (m) := (Calculus.contDiff_pd (s m) (unit k)).differentiable (by simp) y
    --> d' : ∀ (m : ℤ), DifferentiableAt ℝ (pd (unit k) (solidHarmonic l m)) y
    have q : DifferentiableAt ℝ (fun y : Space => ‖y‖ ^ 2) y := by fun_prop
    have := congrArg (pd (unit k) · y) (funext (unsold1 h · k))
    --> this : pd (unit k) (fun x => ∑ m ∈ Ms l, solidHarmonic l m x * pd (unit k) (solidHarmonic l m) x) y = pd (unit k) (fun x => cl l * ↑l * ((‖x‖ ^ 2) ^ (l - 1) * x.ofLp k)) y
    beta_reduce at this
    rw [pd_sum _ fun m _ => (d m).fun_mul (d' m), pd_const_mul, pd_mul (q.fun_pow _) (by fun_prop), pd_pow q, n, pd_coord] at this
    --> this : ∑ i ∈ Ms l, pd (unit k) (fun i_1 => solidHarmonic l i i_1 * pd (unit k) (solidHarmonic l i) i_1) y = cl l * ↑l * (↑(l - 1) * (‖y‖ ^ 2) ^ (l - 1 - 1) * (2 * y.ofLp k) * y.ofLp k + (‖y‖ ^ 2) ^ (l - 1) * if k = k then 1 else 0)
    simpa [pd_mul (d _) (d' _), ← sq] using this
  have := sum_comm.trans (sum_congr rfl fun k (_ : k ∈ univ) => e k)
  --> this : ∑ x ∈ Ms l, ∑ y_1, (pd (unit y_1) (solidHarmonic l x) y ^ 2 + solidHarmonic l x y * pd (unit y_1) (pd (unit y_1) (solidHarmonic l x)) y) = ∑ k, cl l * ↑l * (↑(l - 1) * (‖y‖ ^ 2) ^ (l - 1 - 1) * (2 * y.ofLp k) * y.ofLp k + (‖y‖ ^ 2) ^ (l - 1))
  have z := fun m => lap_solidHarmonic l m y
  --> z : ∀ (m : ℤ), lap (solidHarmonic l m) y = 0
  unfold lap at z
  --> z : ∀ (m : ℤ), ∑ k, pd (unit k) (pd (unit k) (solidHarmonic l m)) y = 0
  simp only [sum_add_distrib, ← mul_sum, z, mul_zero, add_zero] at this
  --> this : ∑ x ∈ Ms l, ∑ x_1, pd (unit x_1) (solidHarmonic l x) y ^ 2 = cl l * ↑l * (∑ x, ↑(l - 1) * (‖y‖ ^ 2) ^ (l - 1 - 1) * (2 * y.ofLp x) * y.ofLp x + ∑ x, (‖y‖ ^ 2) ^ (l - 1))
  unfold gradSq; rw [this]; simp only [Fin.sum_univ_three, nsq]; clear this z e d s
  interval_cases l <;> norm_num <;> ring
def ob (G : ℝ → ℝ) (l : ℕ) (m : ℤ) (y : Space) : ℝ := G ‖y‖ * solidHarmonic l m y
lemma ob_sq (h : l < 7) (G y) : ∑ m ∈ Ms l, ob G l m y ^ 2 = cl l * (‖y‖ ^ l * G ‖y‖) ^ 2 := by
  simp only [ob, mul_pow, ← mul_sum, unsold h]; /-> ⊢ G ‖y‖ ^ 2 * (cl l * (‖y‖ ^ 2) ^ l) = cl l * ((‖y‖ ^ l) ^ 2 * G ‖y‖ ^ 2) -/ ring
lemma ob_grad (h : l < 7) {G : ℝ → ℝ} (p : 0 < ‖y‖) (d : DifferentiableAt ℝ G ‖y‖) : ∑ m ∈ Ms l, gradSq (ob G l m) y = cl l * (deriv (fun r => r ^ l * G r) ‖y‖ ^ 2 + l * (l + 1) * (‖y‖ ^ l * G ‖y‖) ^ 2 / ‖y‖ ^ 2) := by
  have e (m) (hm : m ∈ Ms l) : gradSq (ob G l m) y = ((deriv G ‖y‖ / ‖y‖) ^ 2 * ‖y‖ ^ 2 + 2 * l * deriv G ‖y‖ / ‖y‖ * G ‖y‖) * solidHarmonic l m y ^ 2 + G ‖y‖ ^ 2 * gradSq (solidHarmonic l m) y := by
    have s : DifferentiableAt ℝ (solidHarmonic l m) y := (by fun_prop : ContDiff ℝ (⊤ : ℕ∞) _).differentiable (by simp) y
    have := pd_solidHarmonic hm y
    --> this : ∑ k, y.ofLp k * pd (unit k) (solidHarmonic l m) y = ↑l * solidHarmonic l m y
    unfold ob gradSq
    --> ⊢ ∑ k, pd (unit k) (fun y => G ‖y‖ * solidHarmonic l m y) y ^ 2 = … + G ‖y‖ ^ 2 * ∑ k, pd (unit k) (solidHarmonic l m) y ^ 2
    simp only [pd_mul (f := fun y => G ‖y‖) (d.comp y (dnorm p)) s, pd_rad p d.hasDerivAt, Fin.sum_univ_three, nsq] at this ⊢
    --> this : y.ofLp 0 * pd (unit 0) (solidHarmonic l m) y + y.ofLp 1 * pd (unit 1) (solidHarmonic l m) y + y.ofLp 2 * pd (unit 2) (solidHarmonic l m) y = ↑l * solidHarmonic l m y
    --> ⊢ (long)
    linear_combination 2 * deriv G ‖y‖ / ‖y‖ * G ‖y‖ * solidHarmonic l m y * this
  rw [sum_congr rfl e, sum_add_distrib, ← mul_sum, ← mul_sum, unsold h, eq_div_of_mul_eq (by positivity) (unsold2 h y), ((hasDerivAt_pow l ‖y‖).fun_mul d.hasDerivAt).deriv]
  --> ⊢ ((deriv G ‖y‖ / ‖y‖) ^ 2 * ‖y‖ ^ 2 + 2 * ↑l * deriv G ‖y‖ / ‖y‖ * G ‖y‖) * (cl l * (‖y‖ ^ 2) ^ l) + G ‖y‖ ^ 2 * (cl l * ↑l * (2 * ↑l + 1) * (‖y‖ ^ 2) ^ l / ‖y‖ ^ 2) = cl l * ((↑l * ‖y‖ ^ (l - 1) * G ‖y‖ + ‖y‖ ^ l * deriv G ‖y‖) ^ 2 + …)
  cases l <;> simp <;> field_simp <;> ring
def Rep (G : Space → ℝ) (h : ℝ → ℝ) : Prop := Integrable G ∧ IntegrableOn h (Set.Ioi 0) ∧ ∫ y, G y = ∫ r in Set.Ioi 0, h r
variable {G G' : Space → ℝ} {h h' ρ : ℝ → ℝ}
lemma Rep.add (a : Rep G h) (b : Rep G' h') : Rep (fun y => G y + G' y) fun r => h r + h' r :=
  ⟨a.1.add b.1, a.2.1.add b.2.1, by rw [integral_add a.1 b.1, integral_add a.2.1 b.2.1, a.2.2, b.2.2]⟩
lemma Rep.mul (a : Rep G h) (c : ℝ) : Rep (fun y => c * G y) fun r => c * h r := ⟨a.1.const_mul c, a.2.1.const_mul c, by simp only [integral_const_mul, a.2.2]⟩
lemma Rep.sum {ι} (s : Finset ι) {G : ι → Space → ℝ} {h : ι → ℝ → ℝ} (a : ∀ i, Rep (G i) (h i)) : Rep (fun y => ∑ i ∈ s, G i y) fun r => ∑ i ∈ s, h i r :=
  ⟨integrable_finsetSum _ fun i _ => (a i).1, integrable_finsetSum _ fun i _ => (a i).2.1, by rw [integral_finsetSum _ fun i _ => (a i).1, integral_finsetSum _ fun i _ => (a i).2.1]; /-> ⊢ ∑ i ∈ s, ∫ (a : Space), G i a = ∑ i ∈ s, ∫ (a : ℝ) in Set.Ioi 0, h i a -/ simp only [(a _).2.2]⟩
lemma rad_int (i : Integrable fun y : Space => ρ ‖y‖) : IntegrableOn (fun r => r ^ 2 * ρ r) (Set.Ioi 0) := by
  simpa using (integrable_fun_norm_addHaar (volume : Measure Space)).1 i
lemma rep_newton (m : Measurable ρ) (r : Rapid G) (e : ∀ y, G y = ρ ‖y‖) (x : Space) : Rep (fun y => G y / ‖y - x‖) fun r => 4 * π * r ^ 2 * ρ r / max r ‖x‖ := by
  have i (x) : Integrable fun y => G y / ‖y - x‖ := by fun_prop
  simp only [e] at i ⊢
  --> i : ∀ (x : Space), Integrable (fun y => ρ ‖y‖ / ‖y - x‖) volume
  --> ⊢ Rep (fun y => ρ ‖y‖ / ‖y - x‖) fun r => 4 * π * r ^ 2 * ρ r / max r ‖x‖
  refine ⟨i x, ?_, by simpa using newton_shells m 0 x (by simpa using i x)⟩
  --> ⊢ IntegrableOn (fun r => 4 * π * r ^ 2 * ρ r / max r ‖x‖) (Set.Ioi 0) volume
  refine ((rad_int (ρ := fun r => ρ r / r) (by simpa using i 0)).const_mul (4 * π)).mono (Measurable.aestronglyMeasurable (by fun_prop)) (ae_restrict_of_forall_mem measurableSet_Ioi fun r (p : 0 < r) => ?_)
  --> r : ℝ;  p : 0 < r  ⊢ ‖4 * π * r ^ 2 * ρ r / max r ‖x‖‖ ≤ ‖4 * π * (r ^ 2 * (ρ r / r))‖
  rw [← mul_assoc, ← mul_div_assoc, norm_div, norm_div]
  --> ⊢ ‖4 * π * r ^ 2 * ρ r‖ / ‖max r ‖x‖‖ ≤ ‖4 * π * r ^ 2 * ρ r‖ / ‖r‖
  exact div_le_div_of_nonneg_left (norm_nonneg _) (norm_pos_iff.2 p.ne') (abs_le_abs_of_nonneg p.le (le_max_left _ _))
lemma rep_rad (i : Integrable G) (e : ∀ᵐ y, G y = ρ ‖y‖) : Rep G fun r => 4 * π * (r ^ 2 * ρ r) := by
  refine ⟨i, (rad_int (i.congr e)).const_mul _, ?_⟩
  --> ⊢ ∫ (y : Space), G y = ∫ (r : ℝ) in Set.Ioi 0, (fun r => 4 * π * (r ^ 2 * ρ r)) r
  rw [integral_congr_ae e, integral_fun_norm_addHaar, integral_const_mul]
  --> ⊢ Module.finrank ℝ Space • volume.real (Metric.ball 0 1) • ∫ (y : ℝ) in Set.Ioi 0, y ^ (Module.finrank ℝ Space - 1) • ρ y = 4 * π * ∫ (a : ℝ) in Set.Ioi 0, a ^ 2 * ρ a
  simp [Measure.real, ENNReal.toReal_ofReal (show 0 ≤ π * 4 / 3 by positivity)]; /-> ⊢ 3 * (π * 4 / 3 * ∫ (y : ℝ) in Set.Ioi 0, y ^ 2 * ρ y) = 4 * π * ∫ (y : ℝ) in Set.Ioi 0, y ^ 2 * ρ y -/ ring
lemma GO.step (G : GO g) (i : IntegrableOn h (Set.Ioi 0)) (k : ℕ → ℝ) (l : ∀ c r, In g c r → h r ≤ if c < gn g then k c else 0) :
    ∫ r in Set.Ioi 0, h r ≤ ∑ c ∈ range (gn g), (gx g (c + 1) - gx g c) * k c := by
  have p (c) (l : c ≤ gn g) : 0 ≤ gx g c := G.z ▸ G.le c.zero_le l
  have j (c) (l : c ≤ gn g) := i.mono_set (Set.Ioi_subset_Ioi (p c l))
  --> j : ∀ c ≤ gn g, IntegrableOn h (Set.Ioi (gx g c)) volume
  suffices ∀ n ≤ gn g, ∫ r in Set.Ioi 0, h r ≤ ∑ c ∈ range n, (gx g (c + 1) - gx g c) * k c + ∫ r in Set.Ioi (gx g n), h r from
    (this _ le_rfl).trans (add_le_of_nonpos_right (setIntegral_nonpos measurableSet_Ioi fun r m => by simpa using l _ r ⟨G, le_rfl, m, by simp⟩))
  --> ⊢ ∀ n ≤ gn g, ∫ (r : ℝ) in Set.Ioi 0, h r ≤ ∑ c ∈ range n, (gx g (c + 1) - gx g c) * k c + ∫ (r : ℝ) in Set.Ioi (gx g n), h r
  intro n m
  --> n : ℕ;  m : n ≤ gn g
  induction n with
  --> m : 0 ≤ gn g
  --> ⊢ ∫ (r : ℝ) in Set.Ioi 0, h r ≤ ∑ c ∈ range 0, (gx g (c + 1) - gx g c) * k c + ∫ (r : ℝ) in Set.Ioi (gx g 0), h r
  | zero => simp [G.z]
  | succ n ih =>
    --> ih : n ≤ gn g → ∫ (r : ℝ) in Set.Ioi 0, h r ≤ ∑ c ∈ range n, (gx g (c + 1) - gx g c) * k c + ∫ (r : ℝ) in Set.Ioi (gx g n), h r
    --> m : n + 1 ≤ gn g
    --> ⊢ ∫ (r : ℝ) in Set.Ioi 0, h r ≤ ∑ c ∈ range (n + 1), (gx g (c + 1) - gx g c) * k c + ∫ (r : ℝ) in Set.Ioi (gx g (n + 1)), h r
    have a := j n (by omega)
    --> a : IntegrableOn h (Set.Ioi (gx g n)) volume
    have o := (G.lt n m).le
    --> o : gx g n ≤ gx g (n + 1)
    have b := intervalIntegral.integral_interval_add_Ioi a (j _ m)
    --> b : (∫ (x : ℝ) in gx g n..gx g (n + 1), h x) + ∫ (x : ℝ) in Set.Ioi (gx g (n + 1)), h x ∂volume = ∫ (x : ℝ) in Set.Ioi (gx g n), h x ∂volume
    have c := intervalIntegral.integral_mono_on_of_le_Ioo o ((intervalIntegrable_iff_integrableOn_Ioc_of_le o).2 (a.mono_set Set.Ioc_subset_Ioi_self)) (intervalIntegrable_const (c := k n)) fun r q => (l n r ⟨G, by omega, q.1, fun _ => q.2⟩).trans_eq (if_pos m)
    --> c : ∫ (u : ℝ) in gx g n..gx g (n + 1), h u ≤ ∫ (u : ℝ) in gx g n..gx g (n + 1), k n
    simp at c; rw [sum_range_succ]; /-> c : ∫ (u : ℝ) in gx g n..gx g (n + 1), h u ≤ (gx g (n + 1) - gx g n) * k n  ⊢ ∫ (r : ℝ) in Set.Ioi 0, h r ≤ ∑ x ∈ range n, (gx g (x + 1) - gx g x) * k x + (gx g (n + 1) - gx g n) * k n + … -/ linarith [ih (by omega)]
end QM.W
end
end

-- Module Add
section
noncomputable section
namespace QM.W
open Finset Filter Topology Numerics
variable {n N m : ℕ} {E I : ℝ} {ι : Type*} {f g : Space → ℝ} {A B : Config n → ℝ} {ψ φ : Config (n + 1) → ℝ}
def tn (i : Fin (n + 1)) (f : Space → ℝ) (A : Config n → ℝ) (x : Config (n + 1)) : ℝ := f (x i) * A (i.removeNth x)
@[simp] lemma tn_ins (i : Fin (n + 1)) (y z) : tn i f A (i.insertNth y z) = f y * A z := by simp [tn]
lemma prop (i : Fin (n + 1)) : Proper fun x : Config (n + 1) => (x i, i.removeNth x) := by
  let L : Config (n + 1) →L[ℝ] Space × Config n := .prod (.proj i) (.pi fun j => .proj (i.succAbove j))
  refine ⟨.of_lipschitz L.lipschitz, 1, fun x => (pi_norm_le_iff_of_nonneg (by positivity)).2 fun j => ?_⟩
  --> x : Config (n + 1);  j : Fin (n + 1)  ⊢ ‖x j‖ ≤ 1 * (1 + ‖(x i, i.removeNth x)‖)
  rw [one_mul]; refine le_add_of_nonneg_of_le zero_le_one ?_
  --> ⊢ ‖x j‖ ≤ ‖(x i, i.removeNth x)‖
  induction j using i.succAboveCases with
  --> ⊢ ‖x i‖ ≤ ‖(x i, i.removeNth x)‖
  | x => exact le_max_left _ _
  --> j : Fin n  ⊢ ‖x (i.succAbove j)‖ ≤ ‖(x i, i.removeNth x)‖
  | p j => exact le_max_of_le_right (norm_le_pi_norm (i.removeNth x) j)
lemma tn_t (i) (a : Trial f) (b : Trial A) : Trial (tn i f A) := Trial.comp (f := fun p : Space × Config n => f p.1 * A p.2) (by fun_prop) (prop i)
lemma tn_r (i) (a : Rapid f) (b : Rapid A) : Rapid (tn i f A) := Rapid.comp (f := fun p : Space × Config n => f p.1 * A p.2) (by fun_prop) (prop i)
lemma hline {X} [NormedAddCommGroup X] [NormedSpace ℝ X] {F : X → ℝ} {x} (h : DifferentiableAt ℝ F x) (v) : HasDerivAt (fun t : ℝ => F (x + t • v)) (pd v F x) 0 := h.hasFDerivAt.hasLineDerivAt v
lemma pd_tn (i) (a : Trial f) (b : Test A) (v) : ∀ᵐ x, pd v (tn i f A) x = tn i (pd (v i) f) A x + tn i f (pd (i.removeNth v) A) x := by
  filter_upwards [(tn_t i a b.trial).ae_differentiableAt, ae_particle a.ae_differentiableAt i] with x h g
  --> x : Config (n + 1);  h : DifferentiableAt ℝ (tn i f A) x;  g : DifferentiableAt ℝ f (x i)
  have := (hline g (v i)).fun_mul (hline (b.smooth.differentiable (by simp) (i.removeNth x)) (i.removeNth v))
  --> this : HasDerivAt (fun i_1 => f (x i + i_1 • v i) * A (i.removeNth x + i_1 • i.removeNth v)) (pd (v i) f (x i) * A (i.removeNth x + 0 • i.removeNth v) + f (x i + 0 • v i) * pd (i.removeNth v) A (i.removeNth x)) 0
  simp only [zero_smul, add_zero] at this
  --> this : HasDerivAt … (pd (v i) f (x i) * A (i.removeNth x) + f (x i) * …) 0
  exact pd_of_line h this
lemma pd_tn0 (i) (a : Trial f) (b : Test A) (k) : ∀ᵐ x, pd (unitOf i k) (tn i f A) x = tn i (pd (unit k) f) A x := by
  have e : i.removeNth (unitOf i k) = 0 := by ext1 j; /-> j : Fin n  ⊢ i.removeNth (unitOf i k) j = 0 j -/ simp [Fin.removeNth, unitOf]
  filter_upwards [pd_tn i a b (unitOf i k)] with x h; rw [h, e]; /-> x : Config (n + 1);  h : pd (unitOf i k) (tn i f A) x = tn i (pd (unitOf i k i) f) A x + tn i f (pd (i.removeNth (unitOf i k)) A) x  ⊢ tn i (pd (unitOf i k i) f) A x + tn i f (pd 0 A) x = tn i (pd (unit k) f) A x -/ simp [tn, pd, unitOf]
lemma pd_tn1 (i : Fin (n + 1)) (a : Trial f) (b : Test A) (j k) : ∀ᵐ x, pd (unitOf (i.succAbove j) k) (tn i f A) x = tn i f (pd (unitOf j k) A) x := by
  have e : i.removeNth (unitOf (i.succAbove j) k) = unitOf j k := by ext1 j; /-> ⊢ i.removeNth (unitOf (i.succAbove j✝) k) j = unitOf j✝ k j -/ simp [Fin.removeNth, unitOf, Pi.single_apply]
  filter_upwards [pd_tn i a b (unitOf (i.succAbove j) k)] with x h; rw [h, e]; /-> x : Config (n + 1);  h : pd (unitOf (i.succAbove j) k) (tn i f A) x = tn i (pd (unitOf (i.succAbove j) k i) f) A x + tn i f (pd (i.removeNth (unitOf (i.succAbove j) k)) A) x  ⊢ tn i (pd (unitOf (i.succAbove j) k i) f) A x + tn i f (pd (unitOf j k) A) x = tn i f (pd (unitOf j k) A) x -/ simp [tn, pd, unitOf]
lemma int_tn (i) (h : Integrable fun x => tn i f A x * ψ x) : ∫ x, tn i f A x * ψ x = ∫ z, A z * reduce i f ψ z := by
  rw [integral_insertNth h i]; simp only [tn_ins, reduce, ← integral_const_mul]; congr; ext; congr; ext; /-> x✝¹ : Config n;  x✝ : Space  ⊢ f x✝ * A x✝¹ * ψ (i.insertNth x✝ x✝¹) = A x✝¹ * (f x✝ * ψ (i.insertNth x✝ x✝¹)) -/ ring
lemma red_tn (i) : reduce i f (tn i g A) = fun z => (∫ y, f y * g y) * A z := by
  ext z; /-> z : Config n  ⊢ reduce i f (tn i g A) z = (∫ (y : Space), f y * g y) * A z -/ simp [reduce, ← mul_assoc, integral_mul_const]
lemma sq_tn (i) (a : Rapid f) (b : Rapid A) : ∫ x, tn i f A x ^ 2 = (∫ y, f y ^ 2) * ∫ z, A z ^ 2 := by
  have := tn_r i a b
  --> this : Rapid (tn i f A)
  rw [integral_insertNth (by fun_prop) i]; /-> ⊢ ∫ (z : Config n) (y : Space), tn i f A (i.insertNth y z) ^ 2 = … -/ simp [mul_pow, integral_mul_const, integral_const_mul]
lemma Pot_tn (i : Fin (n + 1)) {V V'} (w : Weight V') (e : ∀ x, V' x = V (i.removeNth x)) (a : Trial f) (b : Test A) (c : Trial ψ) : Pot V' (tn i f A) ψ = Pot V A (reduce i f ψ) := by
  have := tn_t i a b.trial
  --> this : Trial (tn i f A)
  rw [Pot, integral_insertNth (by fun_prop) i]; simp only [Pot, e, Fin.removeNth_insertNth, tn_ins, reduce, ← integral_const_mul]; congr; ext; congr; ext; /-> x✝¹ : Config n;  x✝ : Space  ⊢ V x✝¹ * (f x✝ * A x✝¹ * ψ (i.insertNth x✝ x✝¹)) = V x✝¹ * (A x✝¹ * (f x✝ * ψ (i.insertNth x✝ x✝¹))) -/ ring
lemma Kin_tn (i : Fin (n + 1)) (a : Trial f) (b : Test A) (c : Trial ψ) (d : Trial (reduce i f ψ)) (j) : Kin (i.succAbove j) (tn i f A) ψ = Kin j A (reduce i f ψ) := by
  refine sum_congr rfl fun k _ => ?_
  --> k : Fin 3;  x✝ : k ∈ univ
  --> ⊢ (∫ (x : Config (n + 1)), pd (unitOf (i.succAbove j) k) (tn i f A) x * pd (unitOf (i.succAbove j) k) ψ x) / 2 = (∫ (x : Config n), pd (unitOf j k) A x * pd (unitOf j k) (reduce i f ψ) x) / 2
  have b1 : Test (pd (unitOf j k) A) := by fun_prop
  have b2 := tn_r i a.rapid (.pd b1.trial (unitOf j k))
  --> b2 : Rapid (tn i f (pd (unitOf j k) (pd (unitOf j k) A)))
  rw [integral_congr_ae (EventuallyEq.fun_mul (pd_tn1 i a b j k) .rfl), by_parts (tn_t i a b1.trial).tempered c,
    integral_congr_ae (EventuallyEq.fun_mul (pd_tn1 i a b1 j k) .rfl), int_tn i (by fun_prop), by_parts b1.trial.tempered d]
lemma QT_tn (i : Fin (n + 1)) (a : Trial f) (b : Test A) (c : Trial ψ) (d : Trial (reduce i f ψ)) : QT {i}ᶜ E (tn i f A) ψ = QT univ E A (reduce i f ψ) := by
  rw [← Fin.image_succAbove_univ, QT, sum_image Fin.succAbove_right_injective.injOn]
  --> ⊢ ∑ x, Kin (i.succAbove x) (tn i f A) ψ + Pot (fun x => VT (image i.succAbove univ) x - E) (tn i f A) ψ = QT univ E A (reduce i f ψ)
  simp only [Kin_tn i a b c d]; congr 1
  --> ⊢ Pot (fun x => VT (image i.succAbove univ) x - E) (tn i f A) ψ = Pot (fun x => VT univ x - E) A (reduce i f ψ)
  exact Pot_tn i (by fun_prop) (fun x => by rw [VT_image Fin.succAbove_right_injective]; rfl) a b c
lemma QT_tt (i : Fin (n + 1)) (a : Trial f) (b : Test A) (c : Trial g) (d : Test B) : QT {i}ᶜ E (tn i f A) (tn i g B) = (∫ y, f y * g y) * QT univ E A B := by
  rw [QT_tn i a b (tn_t i c d.trial) (by rw [red_tn]; fun_prop), red_tn, QT_comm, QT_smul, QT_comm]
def OO (i : Fin N) (I : ℝ) (x : Config N) : ℝ := I + vv (x i) + WW i x
@[fun_prop] lemma OO_w (i : Fin N) : Weight (OO i I) := by unfold OO; /-> ⊢ Weight fun x => I + vv (x i) + WW i x -/ fun_prop
lemma QT_split {φ ψ : Config N → ℝ} (i E I) (a : Trial φ) (b : Trial ψ) : QT univ E φ ψ = QT {i}ᶜ (E + I) φ ψ + Kin i φ ψ + Pot (OO i I) φ ψ := by
  have : Pot (fun x => VT {i}ᶜ x - (E + I)) φ ψ + Pot (OO i I) φ ψ = Pot (fun x => VT univ x - E) φ ψ := by
    rw [Pot_add (by fun_prop) (OO_w i) a b]; congr 1; ext x; rw [VT_erase, OO]; /-> x : Config N  ⊢ VT univ x - vv (x i) - WW i x - (E + I) + (I + vv (x i) + WW i x) = VT univ x - E -/ ring
  rw [QT, QT, Fintype.sum_eq_add_sum_compl i]; /-> ⊢ Kin i φ ψ + ∑ i ∈ {i}ᶜ, Kin i φ ψ + Pot (fun x => VT univ x - E) φ ψ = ∑ i ∈ {i}ᶜ, Kin i φ ψ + Pot (fun x => VT {i}ᶜ x - (E + I)) φ ψ + Kin i φ ψ + Pot (OO i I) φ ψ -/ linarith
def sw (a b : Fin N) (ψ : Config N → ℝ) (x : Config N) : ℝ := ψ (x ∘ Equiv.swap a b)
@[simp] lemma sw_sw (a b : Fin N) (ψ) : sw a b (sw a b ψ) = ψ := by ext x; simp [sw, Function.comp_def]
lemma sw_t (a b : Fin N) {ψ} (h : Trial ψ) : Trial (sw a b ψ) := h.comp (.perm _)
lemma Kin_sw (a b i : Fin N) (φ ψ) : Kin (Equiv.swap a b i) (sw a b φ) (sw a b ψ) = Kin i φ ψ := by
  unfold Kin sw; simp only [pd_relabel]
  --> ⊢ ∑ x, (∫ (x_1 : Config N), pd (unitOf i x) φ (x_1 ∘ ⇑(Equiv.swap a b)) * pd (unitOf i x) ψ (x_1 ∘ ⇑(Equiv.swap a b))) / 2 = ∑ k, (∫ (x : Config N), pd (unitOf i k) φ x * pd (unitOf i k) ψ x) / 2
  exact sum_congr rfl fun k _ => congrArg (· / 2) (integral_relabel _ fun x => pd _ φ x * pd _ ψ x)
lemma Pot_sw (a b : Fin N) (V φ ψ) : Pot (sw a b V) (sw a b φ) (sw a b ψ) = Pot V φ ψ := integral_relabel _ fun x => V x * (φ x * ψ x)
lemma WW_perm (σ : Equiv.Perm (Fin N)) (i x) : WW i (x ∘ σ) = WW (σ i) x := Equiv.sum_comp σ fun j => 1 / ‖x (σ i) - x j‖
lemma QT_sw (a b : Fin N) (φ ψ) : QT univ E (sw a b φ) (sw a b ψ) = QT univ E φ ψ := by
  rw [QT, QT, ← Pot_sw a b _ φ, ← Equiv.sum_comp (Equiv.swap a b)]; simp only [Kin_sw]; congr 2; ext x
  --> x : Config N  ⊢ VT univ x - E = sw a b (fun x => VT univ x - E) x
  change ∑ i, (_ + WW i x / 2) - E = ∑ i, (_ + WW i _ / 2) - E
  --> ⊢ ∑ i, (vv (x i) + WW i x / 2) - E = ∑ i, (vv ((x ∘ ⇑(Equiv.swap a b)) i) + WW i (x ∘ ⇑(Equiv.swap a b)) / 2) - E
  rw [← Equiv.sum_comp (Equiv.swap a b)]; /-> ⊢ ∑ i, (vv (x ((Equiv.swap a b) i)) + WW ((Equiv.swap a b) i) x / 2) - E = … -/ simp [WW_perm]
lemma anti_add (hm : m ≤ n) (t : Trial φ) (p : ∀ a b : Fin (n + 1), a ≠ 0 → b ≠ 0 → a ≠ b → (a.val < m + 1 ↔ b.val < m + 1) → ∀ x, φ (x ∘ Equiv.swap a b) = -φ x) (h : E ≤ EE (n + 1) (m + 1)) :
    ∑ i ∈ Up n m, QT univ E φ (sw 0 i.succ φ) ≤ QT univ E φ φ := by
  let G := fun i : Fin (n + 1) => if i = 0 then φ else fun x => -sw 0 i φ x
  have tg (i) : Trial (G i) := by have := sw_t 0 i t; simp only [G]; /-> this : Trial (sw 0 i φ)  ⊢ Trial (if i = 0 then φ else fun x => -sw 0 i φ x) -/ split_ifs <;> fun_prop
  have c0 (b : Fin (n + 1)) (ne : b ≠ 0) (hb : b.val < m + 1) (i : Fin (n + 1)) (hi : i.val < m + 1) (x) : G i (x ∘ Equiv.swap 0 b) = -G (Equiv.swap 0 b i) x := by
    by_cases h : i = 0; /-> h : i = 0 -/ · simp [G, h, ne, sw]
    --> h : ¬i = 0
    by_cases g : i = b; /-> g : i = b -/ · simp [G, g, ne, sw, Function.comp_def]
    --> g : ¬i = b
    simp only [G, h, Equiv.swap_apply_of_ne_of_ne h g, if_false, sw]
    --> ⊢ -φ ((x ∘ ⇑(Equiv.swap 0 b)) ∘ ⇑(Equiv.swap 0 i)) = - -φ (x ∘ ⇑(Equiv.swap 0 i))
    rw [← p i b h ne g (by omega) (x ∘ Equiv.swap 0 i)]; congr 2; ext1 k; simp only [Function.comp]; congr 1; clear p; /-> k : Fin (n + 1)  ⊢ (Equiv.swap 0 b) ((Equiv.swap 0 i) k) = (Equiv.swap 0 i) ((Equiv.swap i b) k) -/ grind
  have c : Cov (m + 1) G (Up _ (m + 1)) := by
    intro a b ne s i hi x
    --> a b : Fin (n + 1);  ne : a ≠ b;  s : ↑a < m + 1 ↔ ↑b < m + 1;  i : Fin (n + 1)
    --> hi : i ∈ Up (n + 1) (m + 1);  x : Fin (n + 1) → Space
    --> ⊢ G i (x ∘ ⇑(Equiv.swap a b)) = -G ((Equiv.swap a b) i) x
    rw [mem_Up] at hi
    --> hi : ↑i < m + 1
    by_cases ha : a = 0; /-> ha : a = 0 -/ · subst ha; /-> ne : 0 ≠ b;  s : ↑0 < m + 1 ↔ ↑b < m + 1  ⊢ G i (x ∘ ⇑(Equiv.swap 0 b)) = -G ((Equiv.swap 0 b) i) x -/ exact c0 b ne.symm (s.1 (by simp)) i hi x
    --> ha : ¬a = 0
    by_cases hb : b = 0; /-> hb : b = 0 -/ · subst hb; rw [Equiv.swap_comm]; /-> ne : a ≠ 0;  s : ↑a < m + 1 ↔ ↑0 < m + 1  ⊢ G i (x ∘ ⇑(Equiv.swap 0 a)) = -G ((Equiv.swap 0 a) i) x -/ exact c0 a ne (s.2 (by simp)) i hi x
    --> hb : ¬b = 0
    have z := Equiv.swap_apply_of_ne_of_ne (Ne.symm ha) (Ne.symm hb)
    --> z : (Equiv.swap a b) 0 = 0
    by_cases h : i = 0; · simp [G, h, z, p a b ha hb ne s]
    --> h : ¬i = 0
    have g := z ▸ (Equiv.swap a b).injective.ne h
    --> g : (Equiv.swap a b) i ≠ 0
    simp only [G, h, g, if_false, sw]
    --> ⊢ -φ ((x ∘ ⇑(Equiv.swap a b)) ∘ ⇑(Equiv.swap 0 i)) = - -φ (x ∘ ⇑(Equiv.swap 0 ((Equiv.swap a b) i)))
    rw [← p a b ha hb ne s (x ∘ Equiv.swap 0 _)]; congr 2; ext1 k; simp only [Function.comp]; congr 1
    --> k : Fin (n + 1)
    --> ⊢ (Equiv.swap a b) ((Equiv.swap 0 i) k) = (Equiv.swap 0 ((Equiv.swap a b) i)) ((Equiv.swap a b) k)
    rw [(Equiv.swap a b).injective.map_swap, z]
  --> c : Cov (m + 1) G (Up (n + 1) (m + 1))
  let Θ := fun x => ∑ i ∈ Up _ (m + 1), G i x
  have P : Pauli (m + 1) Θ := c.pauli (.inl rfl)
  have tt : Trial Θ := Trial.sum _ fun i _ => tg i
  have l := (low tt P).trans (QT_mono tt h)
  --> l : 0 ≤ QT univ E Θ Θ
  rw [QT_sum _ tg tt, sum_congr rfl (g := fun _ => QT univ E Θ φ), sum_const, card_Up (by omega), nsmul_eq_mul, mul_nonneg_iff_of_pos_left (by positivity), QT_sum _ tg t, Up, sum_filter, Fin.sum_univ_succ] at l
  --> l : 0 ≤ (if ↑0 < m + 1 then QT univ E (G 0) φ else 0) + ∑ i, if ↑i.succ < m + 1 then QT univ E (G i.succ) φ else 0
  · simpa [G, QT_neg, ← sum_filter, Up, QT_comm (φ := φ) (ψ := sw _ _ _)] using l
  --> l : 0 ≤ ∑ i ∈ Up (n + 1) (m + 1), QT univ E (G i) Θ
  --> ⊢ ∀ x ∈ Up (n + 1) (m + 1), QT univ E (G x) Θ = QT univ E Θ φ
  intro i hi
  --> i : Fin (n + 1);  hi : i ∈ Up (n + 1) (m + 1)  ⊢ QT univ E (G i) Θ = QT univ E Θ φ
  by_cases h : i = 0; · simp [G, h, QT_comm (φ := φ)]
  --> h : ¬i = 0
  have e : sw 0 i Θ = fun x => -Θ x := funext (P 0 i (Ne.symm h) (by simpa using hi))
  simp only [G, h, if_false]; /-> ⊢ QT univ E (fun x => -sw 0 i φ x) Θ = QT univ E Θ φ -/ rw [QT_neg, ← QT_sw 0 i, sw_sw, e, QT_comm, QT_neg, neg_neg]
lemma tn_sw (i : Fin n) (y) (z : Config n) : sw 0 i.succ (tn 0 f A) (Fin.cons y z) = f (z i) * A (Function.update z i y) := by
  simp only [sw, tn]; congr 1; simp; congr 1; ext1 j
  --> j : Fin n  ⊢ Fin.tail (Fin.cons y z ∘ ⇑(Equiv.swap 0 i.succ)) j = Function.update z i y j
  by_cases h : j = i <;> simp [Fin.tail, h, Equiv.swap_apply_def]
def PP (i : Fin N) (f : Space → ℝ) (ψ : Config N → ℝ) (x : Config N) : ℝ := f (x i) * ∫ y, f y * ψ (Function.update x i y)
lemma PP_eq (i) : PP i f ψ = tn i f (reduce i f ψ) := by ext x; /-> x : Config (n + 1)  ⊢ PP i f ψ x = tn i f (reduce i f ψ) x -/ simp [PP, tn, reduce]
lemma red_t (i) (a : Trial f) (b : Test ψ) : Test (reduce i f ψ) := b.reduce (by fun_prop) i
lemma PP_t (i) (a : Trial f) (b : Test ψ) : Trial (PP i f ψ) := by rw [PP_eq]; /-> ⊢ Trial (tn i f (reduce i f ψ)) -/ exact tn_t i a (red_t i a b).trial
lemma int_ins (h : Integrable ψ) (i : Fin (n + 1)) : Integrable fun p : Space × Config n => ψ (i.insertNth p.1 p.2) :=
  (volume_preserving_piFinSuccAbove (fun _ => Space) i).symm.integrable_comp_of_integrable h
lemma int_ins' (h : Integrable ψ) (i : Fin (n + 1)) : Integrable fun z => ∫ y, ψ (i.insertNth y z) := (int_ins h i).integral_prod_right
lemma rap_ins (h : Rapid ψ) (i : Fin (n + 1)) (z) : Rapid fun y => ψ (i.insertNth y z) := by
  simpa using h.comp (.update (i.insertNth 0 z) i)
lemma exch (i : Fin (n + 1)) (a : Trial f) (b : Test ψ) :
    2 * QT univ E (PP i f ψ) ψ - QT univ (E + I) (reduce i f ψ) (reduce i f ψ) ≤ QT univ (E - I) (tn 0 f ψ) (sw 0 i.succ (tn 0 f ψ)) := by
  have t := tn_t 0 a b.trial
  --> t : Trial (tn 0 f ψ)
  have s := sw_t 0 i.succ t
  --> s : Trial (sw 0 i.succ (tn 0 f ψ))
  have p := PP_t i a b
  --> p : Trial (PP i f ψ)
  have r : reduce 0 f (sw 0 i.succ (tn 0 f ψ)) = PP i f ψ := by
    ext z; /-> z : Config (n + 1)  ⊢ reduce 0 f (sw 0 i.succ (tn 0 f ψ)) z = PP i f ψ z -/ simp only [reduce, Fin.insertNth_zero', tn_sw, PP, mul_left_comm _ (f (z i)), integral_const_mul]
  have h1 := QT_split i E I p b.trial
  --> h1 : QT univ E (PP i f ψ) ψ = QT {i}ᶜ (E + I) (PP i f ψ) ψ + Kin i (PP i f ψ) ψ + Pot (OO i I) (PP i f ψ) ψ
  have h2 := QT_tn (E := E + I) i a (red_t i a b) b.trial (red_t i a b).trial
  --> h2 : QT {i}ᶜ (E + I) (tn i f (reduce i f ψ)) ψ = QT univ (E + I) (reduce i f ψ) (reduce i f ψ)
  rw [← PP_eq] at h2
  --> h2 : QT {i}ᶜ (E + I) (PP i f ψ) ψ = QT univ (E + I) (reduce i f ψ) (reduce i f ψ)
  have h3 := Kin_tn 0 a b s (r ▸ p) i
  --> h3 : Kin (Fin.succAbove 0 i) (tn 0 f ψ) (sw 0 i.succ (tn 0 f ψ)) = Kin i ψ (reduce 0 f (sw 0 i.succ (tn 0 f ψ)))
  rw [r, Kin_comm i, Fin.succAbove_zero] at h3
  --> h3 : Kin i.succ (tn 0 f ψ) (sw 0 i.succ (tn 0 f ψ)) = Kin i (PP i f ψ) ψ
  have w : Weight fun x : Config (n + 2) => OO i.succ I x - 1 / ‖x i.succ - x 0‖ := by fun_prop
  have h4 := Pot_tn 0 (V := OO i I) w (fun x => by simp only [OO, WW]; rw [Fin.sum_univ_succ]; simp [Fin.tail]; ring) a b s
  --> h4 : Pot (fun x => OO i.succ I x - 1 / ‖x i.succ - x 0‖) (tn 0 f ψ) (sw 0 i.succ (tn 0 f ψ)) = Pot (OO i I) ψ (reduce 0 f (sw 0 i.succ (tn 0 f ψ)))
  rw [r, Pot_comm (φ := ψ)] at h4
  --> h4 : … = Pot (OO i I) (PP i f ψ) ψ
  have h5 := Pot_add (V' := fun x => 1 / ‖x i.succ - x 0‖) w (by fun_prop) t s
  --> h5 : Pot (fun x => OO i.succ I x - 1 / ‖x i.succ - x 0‖) (tn 0 f ψ) (sw 0 i.succ (tn 0 f ψ)) + Pot (fun x => 1 / ‖x i.succ - x 0‖) (tn 0 f ψ) (sw 0 i.succ (tn 0 f ψ)) = Pot (fun x => OO i.succ I x - 1 / ‖x i.succ - x 0‖ + 1 / ‖x i.succ - x 0‖) (tn 0 f ψ) (sw 0 i.succ (tn 0 f ψ))
  simp only [sub_add_cancel] at h5
  --> h5 : … = Pot (fun x => OO i.succ I x) (tn 0 f ψ) (sw 0 i.succ (tn 0 f ψ))
  have o : sw 0 i.succ (OO 0 I) = fun x => OO i.succ I x := by ext x; /-> x : Config (n + 1 + 1)  ⊢ sw 0 i.succ (OO 0 I) x = OO i.succ I x -/ simp [sw, OO, WW_perm]
  rw [QT_split 0 _ I t s, sub_add_cancel, QT_tn 0 a b s (r ▸ p), r, QT_comm (φ := ψ), ← Kin_sw 0 i.succ, ← Pot_sw 0 i.succ, sw_sw, o, Equiv.swap_apply_left, Kin_comm, Pot_comm]
  --> ⊢ … ≤ QT univ E (PP i f ψ) ψ + Kin i.succ (tn 0 f ψ) (sw 0 i.succ (tn 0 f ψ)) + Pot (fun x => OO i.succ I x) (tn 0 f ψ) (sw 0 i.succ (tn 0 f ψ))
  suffices 0 ≤ Pot (fun x => 1 / ‖x i.succ - x 0‖) (tn 0 f ψ) (sw 0 i.succ (tn 0 f ψ)) by linarith
  have j : Integrable fun x => 1 / ‖x i.succ - x 0‖ * (tn 0 f ψ x * sw 0 i.succ (tn 0 f ψ) x) := by fun_prop
  rw [Pot, integral_insertNth j 0, integral_insertNth (int_ins' j 0) i]
  --> ⊢ 0 ≤ ∫ (z : Config n) (y : Space) (y_1 : Space), 1 / ‖Fin.insertNth 0 y_1 (i.insertNth y z) i.succ - Fin.insertNth 0 y_1 (i.insertNth y z) 0‖ * (tn 0 f ψ (Fin.insertNth 0 y_1 (i.insertNth y z)) * sw 0 i.succ (tn 0 f ψ) (Fin.insertNth 0 y_1 (i.insertNth y z)))
  refine integral_nonneg fun z => ?_
  --> z : Config n  ⊢ 0 z ≤ ∫ (y : Space) (y_1 : Space), …
  have := (posKernel_coulomb (u := fun (_ : Unit) y => f y * ψ (i.insertNth y z)) fun _ => a.rapid.mul_slow (rap_ins b.rapid i z).slow).nonneg 1 (fun _ => 1) (fun _ => ())
  --> this : 0 ≤ ∑ i_1, ∑ j, (1 * ∫ (x : Space) (y : Space), f x * ψ (i.insertNth x z) * (f y * ψ (i.insertNth y z)) / ‖x - y‖) * 1
  simp only [Fin.sum_univ_one, one_mul, mul_one] at this
  --> this : 0 ≤ ∫ (x : Space) (y : Space), f x * ψ (i.insertNth x z) * (f y * ψ (i.insertNth y z)) / ‖x - y‖
  refine this.trans_eq ?_
  --> ⊢ ∫ (x : Space) (y : Space), f x * ψ (i.insertNth x z) * (f y * ψ (i.insertNth y z)) / ‖x - y‖ = …
  congr 1; ext x; congr 1; ext y; rw [tn_ins]; simp [tn_sw]; /-> x y : Space  ⊢ … = ‖x - y‖⁻¹ * (f y * ψ (i.insertNth x z) * (f x * ψ (i.insertNth y z))) -/ ring
lemma sq_red (i) (a : Rapid f) (b : Rapid ψ) : ∫ z, reduce i f ψ z ^ 2 ≤ (∫ y, f y ^ 2) * ∫ x, ψ x ^ 2 := by
  have j : Integrable fun x => ψ x ^ 2 := by fun_prop
  rw [integral_insertNth j i, ← integral_const_mul]
  --> ⊢ … ≤ ∫ (a : Config n), (∫ (y : Space), f y ^ 2) * ∫ (y : Space), ψ (i.insertNth y a) ^ 2
  exact integral_mono_of_nonneg (.of_forall fun _ => sq_nonneg _) ((int_ins' j i).const_mul _) (.of_forall fun z => cauchy_schwarz a.memLp (rap_ins b i z).memLp)
lemma small_P (a : Trial f) : Tendsto (fun ψ => ∑ i ∈ Up n m, QT univ (EE n m) (PP i f ψ) ψ) (NG n m) (𝓝 0) := by
  cases n with
  --> ⊢ Tendsto (fun ψ => ∑ i ∈ Up 0 m, QT univ (EE 0 m) (PP i f ψ) ψ) (NG 0 m) (𝓝 0)
  | zero => simpa [Up] using tendsto_const_nhds
  | succ n =>
  --> ⊢ Tendsto (fun ψ => ∑ i ∈ Up (n + 1) m, QT univ (EE (n + 1) m) (PP i f ψ) ψ) (NG (n + 1) m) (𝓝 0)
  have w : Weight f := by fun_prop
  have key {F H} {g} (i : Fin (n + 1)) (b : Bd m F) (c : Rapid g) (h : ∀ ψ, Test ψ → Rapid (F ψ) ∧ ∀ᵐ x, H ψ x = tn i g (reduce i f (F ψ)) x) : Bd m H := by
    refine b.of b ((∫ y, g y ^ 2) * ∫ y, f y ^ 2) 0 (fun ψ t => ?_) (by positivity) le_rfl
    --> ψ : Config (n + 1) → ℝ;  t : Test ψ
    --> ⊢ ∫ (x : Config (n + 1)), H ψ x ^ 2 ≤ (((∫ (y : Space), g y ^ 2) * ∫ (y : Space), f y ^ 2) * ∫ (x : Config (n + 1)), F ψ x ^ 2) + 0 * ∫ (x : Config (n + 1)), F ψ x ^ 2
    obtain ⟨r, e⟩ := h ψ t
    --> r : Rapid (F ψ);  e : ∀ᵐ (x : Config (n + 1)), H ψ x = tn i g (reduce i f (F ψ)) x
    rw [integral_congr_ae (e.mono fun x h => congrArg (· ^ 2) h), sq_tn i c (r.reduce w i), zero_mul, add_zero, mul_assoc]
    --> ⊢ (∫ (y : Space), g y ^ 2) * ∫ (z : Config n), reduce i f (F ψ) z ^ 2 ≤ (∫ (y : Space), g y ^ 2) * ((∫ (y : Space), f y ^ 2) * ∫ (x : Config (n + 1)), F ψ x ^ 2)
    gcongr; /-> ⊢ ∫ (z : Config n), reduce i f (F ψ) z ^ 2 ≤ (∫ (y : Space), f y ^ 2) * ∫ (x : Config (n + 1)), F ψ x ^ 2 -/ exact sq_red i a.rapid r
  refine small (.inl rfl) (fun i ψ t => PP_t i a t) (fun i => ?_) fun ψ p a b ne h i _ x => ?_
  --> i : Fin (n + 1)  ⊢ Bd1 m (PP i f)
  · simp only [Bd1, PP_eq]
    --> ⊢ Bd m (PP i f) ∧ ∀ (i_1 : Fin (n + 1)) (k : Fin 3), Bd m fun ψ => pd (unitOf i_1 k) (tn i f (reduce i f ψ))
    refine ⟨key i Bd1.id.1 a.rapid fun ψ t => ⟨t.rapid, by simp [PP_eq]⟩, fun j k => ?_⟩
    --> j : Fin (n + 1);  k : Fin 3  ⊢ Bd m fun ψ => pd (unitOf j k) (tn i f (reduce i f ψ))
    induction j using i.succAboveCases with
    --> ⊢ Bd m fun ψ => pd (unitOf i k) (tn i f (reduce i f ψ))
    | x => exact key i Bd1.id.1 (.pd a (unit k)) fun ψ t => ⟨t.rapid, pd_tn0 i a (red_t i a t) k⟩
    --> j : Fin n  ⊢ Bd m fun ψ => pd (unitOf (i.succAbove j) k) (tn i f (reduce i f ψ))
    | p j => exact key i (Bd1.id.2 (i.succAbove j) k) a.rapid fun ψ t => ⟨.pd t.trial _, by simpa only [pd_reduce t w] using pd_tn1 i a (red_t i a t) j k⟩
  --> ψ : (Fin (n + 1) → Space) → ℝ;  p : Pauli m ψ;  a b : Fin (n + 1);  ne : a ≠ b;  h : ↑a < m ↔ ↑b < m
  --> i : Fin (n + 1);  x✝ : i ∈ Up (n + 1) m;  x : Fin (n + 1) → Space
  --> ⊢ (fun x => PP x f ψ) i (x ∘ ⇑(Equiv.swap a b)) = -(fun x => PP x f ψ) ((Equiv.swap a b) i) x
  simp only [PP, ← Function.update_comp_eq_of_injective _ (Equiv.swap a b).injective, p a b ne h]; /-> ⊢ f ((x ∘ ⇑(Equiv.swap a b)) i) * ∫ (y : Space), f y * -ψ (Function.update x ((Equiv.swap a b) i) y) = -(f (x ((Equiv.swap a b) i)) * ∫ (y : Space), f y * ψ (Function.update x ((Equiv.swap a b) i) y)) -/ simp [integral_neg]
def Dir (f : Space → ℝ) (I : ℝ) (x : Config n) (y : Space) : ℝ := gradSq f y / 2 + (I + vv y + ∑ j, 1 / ‖y - x j‖) * f y ^ 2
lemma direct (a : Trial f) (b : Test A) : Integrable (fun x => (∫ y, Dir f I x y) * (A x * A x)) ∧
    QT univ (E - I) (tn 0 f A) (tn 0 f A) = (∫ y, f y * f y) * QT univ E A A + Pot (fun x => ∫ y, Dir f I x y) A A := by
  have t := tn_t 0 a b.trial
  --> t : Trial (tn 0 f A)
  have r (k) := tn_r 0 (.pd a (unit k)) b.rapid
  --> r : ∀ (k : Fin 3), Rapid (tn 0 (pd (unit k) f) A)
  have j0 (k) : Integrable fun x => tn 0 (pd (unit k) f) A x ^ 2 := by have := r k; /-> this : Rapid (tn 0 (pd (unit k) f) A) -/ fun_prop
  have j1 := integrable_finsetSum univ fun k _ => (j0 k).div_const 2
  --> j1 : Integrable (fun a => ∑ i, tn 0 (pd (unit i) f) A a ^ 2 / 2) volume
  have j2 : Integrable fun x => OO 0 I x * (tn 0 f A x * tn 0 f A x) := by fun_prop
  let G := fun x => ∑ k, tn 0 (pd (unit k) f) A x ^ 2 / 2 + OO 0 I x * (tn 0 f A x * tn 0 f A x)
  have j : Integrable G := j1.add j2
  have e (z) : (∫ y, Dir f I z y) * (A z * A z) = ∫ y, G (Fin.insertNth 0 y z) := by
    rw [← integral_mul_const]; congr 1; ext y; simp only [G, tn_ins]; simp [Dir, OO, WW, Fin.sum_univ_succ, gradSq]; /-> y : Space  ⊢ ((pd (unit 0) f y ^ 2 + (pd (unit 1) f y ^ 2 + pd (unit 2) f y ^ 2)) / 2 + (I + vv y + ∑ x, ‖y - z x‖⁻¹) * f y ^ 2) * (A z * A z) = (pd (unit 0) f y * A z) ^ 2 / 2 + ((pd (unit 1) f y * A z) ^ 2 / 2 + (pd (unit 2) f y * A z) ^ 2 / 2) + (I + vv y + ∑ x, ‖y - z x‖⁻¹) * (f y * A z * (f y * A z)) -/ ring
  rw [QT_split 0 _ I t t, sub_add_cancel, QT_tt 0 a b a b, add_assoc]
  --> ⊢ … ∧ … + (Kin 0 (tn 0 f A) (tn 0 f A) + Pot (OO 0 I) (tn 0 f A) (tn 0 f A)) = (∫ (y : Space), f y * f y) * QT univ E A A + …
  simp only [Pot, e]
  --> ⊢ Integrable (fun x => ∫ (y : Space), G (Fin.insertNth 0 y x)) volume ∧ … + (Kin 0 (tn 0 f A) (tn 0 f A) + ∫ (x : Config (n + 1)), OO 0 I x * (tn 0 f A x * tn 0 f A x)) = … + ∫ (x : Config n) (y : Space), G (Fin.insertNth 0 y x)
  refine ⟨int_ins' j 0, ?_⟩
  --> ⊢ (∫ (y : Space), f y * f y) * QT univ E A A + (Kin 0 (tn 0 f A) (tn 0 f A) + ∫ (x : Config (n + 1)), OO 0 I x * (tn 0 f A x * tn 0 f A x)) = (∫ (y : Space), f y * f y) * QT univ E A A + ∫ (x : Config n) (y : Space), G (Fin.insertNth 0 y x)
  rw [← integral_insertNth j, integral_add j1 j2, integral_finsetSum _ fun k _ => (j0 k).div_const 2]; congr 2
  --> ⊢ Kin 0 (tn 0 f A) (tn 0 f A) = ∑ i, ∫ (a : Config (n + 1)), tn 0 (pd (unit i) f) A a ^ 2 / 2
  refine sum_congr rfl fun k _ => ?_
  --> k : Fin 3;  x✝ : k ∈ univ
  --> ⊢ (∫ (x : Config (n + 1)), pd (unitOf 0 k) (tn 0 f A) x * pd (unitOf 0 k) (tn 0 f A) x) / 2 = ∫ (a : Config (n + 1)), tn 0 (pd (unit k) f) A a ^ 2 / 2
  rw [integral_div]; congr 1; /-> ⊢ ∫ (x : Config (n + 1)), … = ∫ (a : Config (n + 1)), tn 0 (pd (unit k) f) A a ^ 2 -/ exact integral_congr_ae ((pd_tn0 0 a b k).mono fun x h => by simp only [h, sq])
lemma low_i {ψ : Config N → ℝ} (hm : m ≤ N) {i} (hi : i ∈ Up N m) (t : Trial ψ) (p : PT m {i}ᶜ ψ) : 0 ≤ QT {i}ᶜ (EE (N - 1) (m - 1)) ψ ψ := by
  have := lowT t p
  --> this : 0 ≤ QT {i}ᶜ (EE (#{i}ᶜ) #({i}ᶜ ∩ Up N m)) ψ ψ
  rwa [show {i}ᶜ ∩ Up N m = (Up N m).erase i by ext; simp, card_erase_of_mem hi, card_Up hm, card_compl, Fintype.card_fin, card_singleton] at this
lemma PT_tn (p : Pauli m ψ) (i) : PT m {i}ᶜ (tn i g (reduce i f ψ)) := by
  intro a ha b hb ne h x
  --> a : Fin (n + 1);  ha : a ∈ {i}ᶜ;  b : Fin (n + 1);  hb : b ∈ {i}ᶜ;  ne : a ≠ b;  h : ↑a < m ↔ ↑b < m
  --> x : Fin (n + 1) → Space  ⊢ tn i g (reduce i f ψ) (x ∘ ⇑(Equiv.swap a b)) = -tn i g (reduce i f ψ) x
  simp at ha hb
  --> ha : ¬a = i;  hb : ¬b = i
  have e := Equiv.swap_apply_of_ne_of_ne (Ne.symm ha) (Ne.symm hb)
  --> e : (Equiv.swap a b) i = i
  simp only [tn, reduce, Fin.insertNth_removeNth, ← Function.update_comp_eq_of_injective _ (Equiv.swap a b).injective, p a b ne h]; /-> ⊢ g ((x ∘ ⇑(Equiv.swap a b)) i) * ∫ (y : Space), f y * -ψ (Function.update x ((Equiv.swap a b) i) y) = -(g (x i) * ∫ (y : Space), f y * ψ (Function.update x i y)) -/ simp [integral_neg, e]
def Gram [Fintype ι] (e : ι → Space → ℝ) : Prop := ∀ c : ι → ℝ, ∑ a, ∑ b, c a * (∫ y, e a y * e b y) * c b ≤ ∑ a, c a ^ 2
lemma bess [Fintype ι] {e : ι → Space → ℝ} {u : Space → ℝ} (te : ∀ a, Trial (e a)) (ge : Gram e) (hu : Tempered u) (t : Test ψ) (p : Pauli m ψ) (i)
    (l : ∀ φ, Trial φ → PT m {i}ᶜ φ → 0 ≤ QT {i}ᶜ E φ φ) :
    ∑ a, QT univ E (reduce i (fun y => u y * e a y) ψ) (reduce i (fun y => u y * e a y) ψ) ≤ QT {i}ᶜ E (fun x => u (x i) * ψ x) (fun x => u (x i) * ψ x) := by
  classical
  let A := fun a => reduce i (fun y => u y * e a y) ψ
  have tA (a) : Test (A a) := red_t i ((te a).tempered_mul hu) t
  have key (e : ι → Space → ℝ) (te : ∀ a, Trial (e a)) : let Z := fun x => ∑ a, tn i (e a) (A a) x
      Trial Z ∧ PT m {i}ᶜ Z ∧ QT {i}ᶜ E Z Z = ∑ a, ∑ b, (∫ y, e a y * e b y) * QT univ E (A a) (A b) := by
    have h (a) := tn_t i (te a) (tA a).trial
    --> h : ∀ (a : ι), Trial (tn i (e a) (A a))
    have z := Trial.sum univ fun a _ => h a
    --> z : Trial fun x => ∑ i_1, tn i (e i_1) (A i_1) x
    refine ⟨z, fun a ha b hb ne s x => by simp [A, PT_tn p i a ha b hb ne s], ?_⟩
    --> ⊢ (QT {i}ᶜ E (fun x => ∑ a, tn i (e a) (A a) x) fun x => ∑ a, tn i (e a) (A a) x) = …
    rw [QT_sum _ h z]; refine sum_congr rfl fun a _ => ?_
    --> a : ι;  x✝ : a ∈ univ  ⊢ (QT {i}ᶜ E (tn i (e a) (A a)) fun x => ∑ i_1, tn i (e i_1) (A i_1) x) = …
    rw [QT_comm, QT_sum _ h (h a)]; refine sum_congr rfl fun b _ => ?_
    --> b : ι;  x✝ : b ∈ univ
    --> ⊢ QT {i}ᶜ E (tn i (e b) (A b)) (tn i (e a) (A a)) = (∫ (y : Space), e a y * e b y) * QT univ E (A a) (A b)
    rw [QT_comm, QT_tt i (te a) (tA a) (te b) (tA b)]
  have P (M : ι → ι → ℝ) (s : ∀ a b, M a b = M b a) (h : ∀ c : ι → ℝ, 0 ≤ ∑ a, ∑ b, c a * M a b * c b) : (Matrix.of M).PosSemidef :=
    .of_dotProduct_mulVec_nonneg (by ext a b; exact s b a) fun c => by simpa [dotProduct, Matrix.mulVec, mul_sum, mul_assoc] using h c
  have p1 := P (fun a b => (if a = b then 1 else 0) - ∫ y, e a y * e b y) (fun a b => by simp only [eq_comm, mul_comm]) fun c => by simpa [mul_sub, sub_mul, sq] using ge c
  --> p1 : (Matrix.of fun a b => (if a = b then 1 else 0) - ∫ (y : Space), e a y * e b y).PosSemidef
  have p2 := P (fun a b => QT univ E (A a) (A b)) (fun _ _ => QT_comm) fun c => by
    --> c : ι → ℝ  ⊢ 0 ≤ ∑ a, ∑ b, c a * QT univ E (A a) (A b) * c b
    obtain ⟨g, tg, pg⟩ : ∃ g : Space → ℝ, Trial g ∧ 0 < ∫ y, g y * g y := by
      have : Trial fun y : Space => Real.exp (-1 * ‖y‖ ^ 2) := .gaussian .id one_pos
      refine ⟨_, this, ?_⟩
      --> ⊢ 0 < ∫ (y : Space), Real.exp (-1 * ‖y‖ ^ 2) * Real.exp (-1 * ‖y‖ ^ 2)
      have := (this.mul_tempered this.tempered).integrable
      --> this : Integrable (fun x => Real.exp (-1 * ‖x‖ ^ 2) * Real.exp (-1 * ‖x‖ ^ 2)) volume
      simp only [← Real.exp_add] at *; /-> key : ∀ (e : ι → Space → ℝ), (∀ (a : ι), Trial (e a)) → (Trial fun x => ∑ a, tn i (e a) (A a) x) ∧ (PT m {i}ᶜ fun x => ∑ a, tn i (e a) (A a) x) ∧ (QT {i}ᶜ E (fun x => ∑ a, tn i (e a) (A a) x) fun x => ∑ a, tn i (e a) (A a) x) = …;  this : Integrable (fun x => Real.exp (-1 * ‖x‖ ^ 2 + -1 * ‖x‖ ^ 2)) volume  ⊢ 0 < ∫ (y : Space), Real.exp (-1 * ‖y‖ ^ 2 + -1 * ‖y‖ ^ 2) -/ exact integral_exp_pos this
    obtain ⟨a, b, h⟩ := key (fun a y => c a * g y) fun a => tg.const_mul _
    --> a : Trial fun x => ∑ a, tn i (fun y => c a * g y) (A a) x
    --> b : PT m {i}ᶜ fun x => ∑ a, tn i (fun y => c a * g y) (A a) x
    --> h : (QT {i}ᶜ E (fun x => ∑ a, tn i (fun y => c a * g y) (A a) x) fun x => ∑ a, tn i (fun y => c a * g y) (A a) x) = ∑ a, ∑ b, (∫ (y : Space), c a * g y * (c b * g y)) * QT univ E (A a) (A b)
    refine nonneg_of_mul_nonneg_right ((l _ a b).trans_eq (h.trans ?_)) pg
    --> ⊢ ∑ a, ∑ b, (∫ (y : Space), c a * g y * (c b * g y)) * QT univ E (A a) (A b) = (∫ (y : Space), g y * g y) * …
    simp only [mul_sum, mul_mul_mul_comm _ (g _), integral_const_mul]; congr! 2; /-> x✝¹ : ι;  a✝¹ : x✝¹ ∈ univ;  x✝ : ι;  a✝ : x✝ ∈ univ  ⊢ (c x✝¹ * c x✝ * ∫ (a : Space), g a * g a) * QT univ E (A x✝¹) (A x✝) = (∫ (y : Space), g y * g y) * (c x✝¹ * QT univ E (A x✝¹) (A x✝) * c x✝) -/ ring
  --> p2 : (Matrix.of fun a b => QT univ E (A a) (A b)).PosSemidef
  have h := (p1.hadamard p2).dotProduct_mulVec_nonneg 1
  --> h : 0 ≤ star 1 ⬝ᵥ ((Matrix.of fun a b => (if a = b then 1 else 0) - ∫ (y : Space), e a y * e b y).hadamard (Matrix.of fun a b => QT univ E (A a) (A b))).mulVec 1
  simp [dotProduct, Matrix.mulVec, sub_mul] at h
  --> h : ∑ x, ∑ x_1, (∫ (y : Space), e x y * e x_1 y) * QT univ E (A x) (A x_1) ≤ ∑ x, QT univ E (A x) (A x)
  obtain ⟨z, pz, qz⟩ := key e te
  --> z : Trial fun x => ∑ a, tn i (e a) (A a) x;  pz : PT m {i}ᶜ fun x => ∑ a, tn i (e a) (A a) x
  --> qz : (QT {i}ᶜ E (fun x => ∑ a, tn i (e a) (A a) x) fun x => ∑ a, tn i (e a) (A a) x) = ∑ a, ∑ b, (∫ (y : Space), e a y * e b y) * QT univ E (A a) (A b)
  have tu : Trial fun x => u (x i) * ψ x := by fun_prop
  have k := l (fun x => -1 * (∑ a, tn i (e a) (A a) x) + u (x i) * ψ x) ((z.const_mul _).add tu) fun a ha b hb ne s x => by
    --> a : Fin (n + 1);  ha : a ∈ {i}ᶜ;  b : Fin (n + 1);  hb : b ∈ {i}ᶜ;  ne : a ≠ b;  s : ↑a < m ↔ ↑b < m
    --> x : Fin (n + 1) → Space
    --> ⊢ (fun x => -1 * ∑ a, tn i (e a) (A a) x + u (x i) * ψ x) (x ∘ ⇑(Equiv.swap a b)) = -(fun x => -1 * ∑ a, tn i (e a) (A a) x + u (x i) * ψ x) x
    have h1 := pz a ha b hb ne s x; have h2 := PT_mul p u i a ha b hb ne s x; beta_reduce at *; /-> h1 : ∑ a_1, tn i (e a_1) (A a_1) (x ∘ ⇑(Equiv.swap a b)) = -∑ a, tn i (e a) (A a) x;  h2 : u ((x ∘ ⇑(Equiv.swap a b)) i) * ψ (x ∘ ⇑(Equiv.swap a b)) = -(u (x i) * ψ x)  ⊢ -1 * ∑ a_1, tn i (e a_1) (A a_1) (x ∘ ⇑(Equiv.swap a b)) + u ((x ∘ ⇑(Equiv.swap a b)) i) * ψ (x ∘ ⇑(Equiv.swap a b)) = -(-1 * ∑ a, tn i (e a) (A a) x + u (x i) * ψ x) -/ linarith
  --> k : 0 ≤ QT {i}ᶜ E (fun x => -1 * ∑ a, tn i (e a) (A a) x + u (x i) * ψ x) fun x => -1 * ∑ a, tn i (e a) (A a) x + u (x i) * ψ x
  have r (a) : reduce i (e a) (fun x => u (x i) * ψ x) = A a := by ext z; /-> z : Config n  ⊢ reduce i (e a) (fun x => u (x i) * ψ x) z = A a z -/ simp [A, reduce, mul_assoc, mul_left_comm]
  rw [QT_sq _ z tu, qz, QT_sum _ (fun a => tn_t i (te a) (tA a).trial) tu] at k
  --> k : 0 ≤ (∑ a, ∑ b, (∫ (y : Space), e a y * e b y) * QT univ E (A a) (A b)) * (-1 * -1) + (2 * ∑ i_1, QT {i}ᶜ E (tn i (e i_1) (A i_1)) fun x => u (x i) * ψ x) * -1 + QT {i}ᶜ E (fun x => u (x i) * ψ x) fun x => u (x i) * ψ x
  simp only [fun a => QT_tn (E := E) i (te a) (tA a) tu (r a ▸ (tA a).trial), r] at k
  --> k : 0 ≤ … + (2 * ∑ x, QT univ E (A x) (A x)) * -1 + …
  change ∑ a, QT univ E (A a) (A a) ≤ _; /-> ⊢ ∑ a, QT univ E (A a) (A a) ≤ QT {i}ᶜ E (fun x => u (x i) * ψ x) fun x => u (x i) * ψ x -/ linarith
theorem addition [Fintype ι] {e : ι → Space → ℝ} {u b : Space → ℝ} (hm : m ≤ n) (te : ∀ a, Trial (e a)) (ge : Gram e) (hu : BL u) (hb : Barta b)
    (prev : 0 < m → EE n m + I ≤ EE (n - 1) (m - 1)) {δ : ℝ} (hδ : δ < 0)
    (H : ∀ᵐ x : Config n, ∑ a, ∫ y, Dir (fun y => u y * e a y) I x y ≤ δ + ∑ i ∈ Up n m, AG u b I i x) : EE (n + 1) (m + 1) + I ≤ EE n m := by
  by_contra! hE
  --> hE : EE n m < EE (n + 1) (m + 1) + I  ⊢ False
  let f := fun a y => u y * e a y
  have tf (a) : Trial (f a) := (te a).tempered_mul hu.temp
  have L := ((tendsto_finsetSum univ fun a _ => (small_P (n := n) (m := m) (tf a)).const_mul 2).sub (small_w hu (.inl rfl))).sub
    (tendsto_finsetSum univ fun a _ => (ng0 n m).const_mul (∫ y, f a y * f a y))
  --> L : Tendsto (fun x => ∑ c, 2 * ∑ i ∈ Up n m, QT univ (EE n m) (PP i (f c) x) x - ∑ i ∈ Up n m, QT univ (EE n m) (fun x_1 => u (x_1 i) ^ 2 * x x_1) x - ∑ c, (∫ (y : Space), f c y * f c y) * QT univ (EE n m) x x) (NG n m) (𝓝 (∑ c, 2 * 0 - 0 - ∑ c, (∫ (y : Space), f c y * f c y) * 0))
  have := (reg n m).neBot
  --> this : (nearGround (Mo n m)).NeBot
  refine hδ.not_ge (le_trans (by simp) (le_of_tendsto L ?_))
  --> ⊢ ∀ᶠ (c : Config n → ℝ) in NG n m, ∑ c_1, 2 * ∑ i ∈ Up n m, QT univ (EE n m) (PP i (f c_1) c) c - ∑ i ∈ Up n m, QT univ (EE n m) (fun x => u (x i) ^ 2 * c x) c - ∑ c_1, (∫ (y : Space), f c_1 y * f c_1 y) * QT univ (EE n m) c c ≤ δ
  filter_upwards [ng n m] with ψ ⟨t, p, o⟩
  --> ψ : Config n → ℝ;  t : Test ψ;  p : Pauli m ψ;  o : ∫ (x : Fin n → Space), ψ x ^ 2 = 1
  --> ⊢ ∑ c, 2 * ∑ i ∈ Up n m, QT univ (EE n m) (PP i (f c) ψ) ψ - ∑ i ∈ Up n m, QT univ (EE n m) (fun x => u (x i) ^ 2 * ψ x) ψ - ∑ c, (∫ (y : Space), f c y * f c y) * QT univ (EE n m) ψ ψ ≤ δ
  have h1 (a) := anti_add (E := EE n m - I) hm (tn_t 0 (tf a) t.trial) (fun i j hi hj ne s x => by
    --> a : ι;  i j : Fin (n + 1);  hi : i ≠ 0;  hj : j ≠ 0;  ne : i ≠ j;  s : ↑i < m + 1 ↔ ↑j < m + 1
    --> x : Fin (n + 1) → Space  ⊢ tn 0 (f a) ψ (x ∘ ⇑(Equiv.swap i j)) = -tn 0 (f a) ψ x
    obtain ⟨i, rfl⟩ := Fin.exists_succ_eq.2 hi; obtain ⟨j, rfl⟩ := Fin.exists_succ_eq.2 hj
    --> i : Fin n;  hi : i.succ ≠ 0;  j : Fin n;  hj : j.succ ≠ 0;  ne : i.succ ≠ j.succ
    --> s : ↑i.succ < m + 1 ↔ ↑j.succ < m + 1
    --> ⊢ tn 0 (f a) ψ (x ∘ ⇑(Equiv.swap i.succ j.succ)) = -tn 0 (f a) ψ x
    simp only [tn, ← mul_neg, ← p i j (by simpa using ne) (by simpa using s)]
    --> ⊢ f a ((x ∘ ⇑(Equiv.swap i.succ j.succ)) 0) * ψ (Fin.removeNth 0 (x ∘ ⇑(Equiv.swap i.succ j.succ))) = f a (x 0) * ψ (Fin.removeNth 0 x ∘ ⇑(Equiv.swap i j))
    congr 1; congr 1; ext1 k; simp [Fin.tail, (Fin.succ_injective _).map_swap]) (by linarith)
  --> h1 : ∀ (a : ι), ∑ i ∈ Up n m, QT univ (EE n m - I) (tn 0 (f a) ψ) (sw 0 i.succ (tn 0 (f a) ψ)) ≤ QT univ (EE n m - I) (tn 0 (f a) ψ) (tn 0 (f a) ψ)
  have h2 (i) (hi : i ∈ Up n m) : ∑ a, 2 * QT univ (EE n m) (PP i (f a) ψ) ψ - QT univ (EE n m) (fun x => u (x i) ^ 2 * ψ x) ψ + Pot (AG u b I i) ψ ψ ≤
      ∑ a, QT univ (EE n m - I) (tn 0 (f a) ψ) (sw 0 i.succ (tn 0 (f a) ψ)) := by
    cases n with
    --> hm : m ≤ 0;  prev : 0 < m → EE 0 m + I ≤ EE (0 - 1) (m - 1)
    --> H : ∀ᵐ (x : Config 0), ∑ a, ∫ (y : Space), Dir (fun y => u y * e a y) I x y ≤ δ + ∑ i ∈ Up 0 m, AG u b I i x
    --> hE : EE 0 m < EE (0 + 1) (m + 1) + I
    --> L : Tendsto (fun x => ∑ c, 2 * ∑ i ∈ Up 0 m, QT univ (EE 0 m) (PP i (f c) x) x - ∑ i ∈ Up 0 m, QT univ (EE 0 m) (fun x_1 => u (x_1 i) ^ 2 * x x_1) x - ∑ c, (∫ (y : Space), f c y * f c y) * QT univ (EE 0 m) x x) (NG 0 m) …
    --> this : (nearGround (Mo 0 m)).NeBot;  ψ : Config 0 → ℝ;  o : ∫ (x : Fin 0 → Space), ψ x ^ 2 = 1
    --> h1 : ∀ (a : ι), ∑ i ∈ Up 0 m, QT univ (EE 0 m - I) (tn 0 (f a) ψ) (sw 0 i.succ (tn 0 (f a) ψ)) ≤ QT univ (EE 0 m - I) (tn 0 (f a) ψ) (tn 0 (f a) ψ)
    --> i : Fin 0;  hi : i ∈ Up 0 m
    --> ⊢ ∑ a, 2 * QT univ (EE 0 m) (PP i (f a) ψ) ψ - QT univ (EE 0 m) (fun x => u (x i) ^ 2 * ψ x) ψ + Pot (AG u b I i) ψ ψ ≤ ∑ a, QT univ (EE 0 m - I) (tn 0 (f a) ψ) (sw 0 i.succ (tn 0 (f a) ψ))
    | zero => exact i.elim0
    | succ n =>
    --> hm : m ≤ n + 1;  prev : 0 < m → EE (n + 1) m + I ≤ EE (n + 1 - 1) (m - 1)
    --> H : ∀ᵐ (x : Config (n + 1)), … ≤ δ + ∑ i ∈ Up (n + 1) m, AG u b I i x
    --> hE : EE (n + 1) m < EE (n + 1 + 1) (m + 1) + I
    --> L : Tendsto (fun x => ∑ c, 2 * ∑ i ∈ Up (n + 1) m, QT univ (EE (n + 1) m) (PP i (f c) x) x - ∑ i ∈ Up (n + 1) m, QT univ (EE (n + 1) m) (fun x_1 => u (x_1 i) ^ 2 * x x_1) x - ∑ c, (∫ (y : Space), f c y * f c y) * QT univ (EE (n + 1) m) x x) (NG (n + 1) m) …
    --> this : (nearGround (Mo (n + 1) m)).NeBot;  ψ : Config (n + 1) → ℝ
    --> o : ∫ (x : Fin (n + 1) → Space), ψ x ^ 2 = 1
    --> h1 : ∀ (a : ι), ∑ i ∈ Up (n + 1) m, QT univ (EE (n + 1) m - I) (tn 0 (f a) ψ) (sw 0 i.succ (tn 0 (f a) ψ)) ≤ QT univ (EE (n + 1) m - I) (tn 0 (f a) ψ) (tn 0 (f a) ψ)
    --> i : Fin (n + 1);  hi : i ∈ Up (n + 1) m
    --> ⊢ ∑ a, 2 * QT univ (EE (n + 1) m) (PP i (f a) ψ) ψ - QT univ (EE (n + 1) m) (fun x => u (x i) ^ 2 * ψ x) ψ + Pot (AG u b I i) ψ ψ ≤ ∑ a, QT univ (EE (n + 1) m - I) (tn 0 (f a) ψ) (sw 0 i.succ (tn 0 (f a) ψ))
    have a := agmon hu.temp hb t.trial i (EE (n + 1) m) I
    --> a : (QT {i}ᶜ (EE (n + 1) m + I) (fun x => u (x i) * ψ x) fun x => u (x i) * ψ x) + Pot (AG u b I i) ψ ψ ≤ QT univ (EE (n + 1) m) (fun x => u (x i) ^ 2 * ψ x) ψ
    have b := bess te ge hu.temp t p i fun φ t p => (low_i hm hi t p).trans (QT_mono t (prev (by simp at hi; /-> φ : Config (n + 1) → ℝ;  t : Trial φ;  p : PT m {i}ᶜ φ;  hi : ↑i < m  ⊢ 0 < m -/ omega)))
    --> hb : Barta b✝;  H : ∀ᵐ (x : Config (n + 1)), … ≤ δ + ∑ i ∈ Up (n + 1) m, AG u b✝ I i x
    --> a : … + Pot (AG u b✝ I i) ψ ψ ≤ …
    --> b : ∑ a, QT univ (EE (n + 1) m + I) (reduce i (fun y => u y * e a y) ψ) (reduce i (fun y => u y * e a y) ψ) ≤ QT {i}ᶜ (EE (n + 1) m + I) (fun x => u (x i) * ψ x) fun x => u (x i) * ψ x
    --> ⊢ … + Pot (AG u b✝ I i) ψ ψ ≤ …
    have c := sum_le_sum fun a (_ : a ∈ univ) => exch (E := EE (n + 1) m) (I := I) i (tf a) t
    --> c : ∑ i_1, (2 * QT univ (EE (n + 1) m) (PP i (f i_1) ψ) ψ - QT univ (EE (n + 1) m + I) (reduce i (f i_1) ψ) (reduce i (f i_1) ψ)) ≤ ∑ i_1, QT univ (EE (n + 1) m - I) (tn 0 (f i_1) ψ) (sw 0 i.succ (tn 0 (f i_1) ψ))
    rw [sum_sub_distrib] at c; /-> c : ∑ x, 2 * QT univ (EE (n + 1) m) (PP i (f x) ψ) ψ - ∑ x, QT univ (EE (n + 1) m + I) (reduce i (f x) ψ) (reduce i (f x) ψ) ≤ … -/ linarith
  have h3 := ((sum_le_sum h2).trans_eq sum_comm).trans (sum_le_sum fun a _ => (h1 a).trans_eq (direct (tf a) t).2)
  --> h3 : ∑ i ∈ Up n m, (∑ a, 2 * QT univ (EE n m) (PP i (f a) ψ) ψ - QT univ (EE n m) (fun x => u (x i) ^ 2 * ψ x) ψ + Pot (AG u b I i) ψ ψ) ≤ ∑ i, ((∫ (y : Space), f i y * f i y) * QT univ (EE n m) ψ ψ + Pot (fun x => ∫ (y : Space), Dir (f i) I x y) ψ ψ)
  have w := AG_w (N := n) hu.temp hb I
  --> w : ∀ (i : Fin n), Weight (AG u b I i)
  have w' := Weight.sum (Up n m) fun i _ => w i
  --> w' : Weight fun x => ∑ i ∈ Up n m, AG u b I i x
  have h4 : ∑ a, Pot (fun x => ∫ y, Dir (f a) I x y) ψ ψ ≤ Pot (fun _ => δ) ψ ψ + ∑ i ∈ Up n m, Pot (AG u b I i) ψ ψ := by
    rw [Pot_sum _ w t.trial, Pot_add (by fun_prop) w' t.trial t.trial]
    --> ⊢ ∑ a, Pot (fun x => ∫ (y : Space), Dir (f a) I x y) ψ ψ ≤ Pot (fun x => δ + ∑ i ∈ Up n m, AG u b I i x) ψ ψ
    have j (a) (_ : a ∈ univ) := (direct (I := I) (E := 0) (tf a) t).1
    --> j : ∀ a ∈ univ, Integrable (fun x => (∫ (y : Space), Dir (f a) I x y) * (ψ x * ψ x)) volume
    unfold Pot; rw [← integral_finsetSum _ j]
    --> ⊢ ∫ (a : Config n), ∑ i, (∫ (y : Space), Dir (f i) I a y) * (ψ a * ψ a) ≤ ∫ (x : Config n), … x * (ψ x * ψ x)
    refine integral_mono_ae (integrable_finsetSum _ j) (by fun_prop) (H.mono fun x h => ?_)
    --> x : Config n
    --> h : ∑ a, ∫ (y : Space), Dir (fun y => u y * e a y) I x y ≤ δ + ∑ i ∈ Up n m, AG u b I i x
    --> ⊢ (fun a => …) x ≤ (fun x => …) x
    simp only [← sum_mul]; /-> ⊢ (∑ i, ∫ (y : Space), Dir (f i) I x y) * (ψ x * ψ x) ≤ (δ + ∑ i ∈ Up n m, AG u b I i x) * (ψ x * ψ x) -/ exact mul_le_mul_of_nonneg_right h (mul_self_nonneg _)
  --> h4 : ∑ a, Pot (fun x => ∫ (y : Space), Dir (f a) I x y) ψ ψ ≤ Pot (fun x => δ) ψ ψ + ∑ i ∈ Up n m, Pot (AG u b I i) ψ ψ
  rw [Pot_const, o] at h4
  --> h4 : ∑ a, Pot (fun x => ∫ (y : Space), Dir (f a) I x y) ψ ψ ≤ δ * 1 + ∑ i ∈ Up n m, Pot (AG u b I i) ψ ψ
  simp only [sum_add_distrib, sum_sub_distrib, mul_sum] at h3 ⊢
  --> h3 : ∑ x ∈ Up n m, ∑ a, 2 * QT univ (EE n m) (PP x (f a) ψ) ψ - ∑ x ∈ Up n m, QT univ (EE n m) (fun x_1 => u (x_1 x) ^ 2 * ψ x_1) ψ + ∑ x ∈ Up n m, Pot (AG u b I x) ψ ψ ≤ ∑ x, (∫ (y : Space), f x y * f x y) * QT univ (EE n m) ψ ψ + ∑ x, Pot (fun x_1 => ∫ (y : Space), Dir (f x) I x_1 y) ψ ψ
  --> ⊢ ∑ x, ∑ i ∈ Up n m, 2 * QT univ (EE n m) (PP i (f x) ψ) ψ - … - … ≤ δ
  rw [sum_comm] at h3; /-> h3 : ∑ y, ∑ x ∈ Up n m, 2 * QT univ (EE n m) (PP x (f y) ψ) ψ - … + ∑ x ∈ Up n m, Pot (AG u b I x) ψ ψ ≤ … -/ linarith
end QM.W
end
end

-- Module Cut
section
noncomputable section
namespace QM.W
open Finset Filter Topology Numerics
variable {N : ℕ} {V V' : Config 12 → ℝ}
def Good (V : Config 12 → ℝ) : Prop := Weight V ∧ ∃ g, Tendsto g (NG 12 6) (𝓝 0) ∧ ∀ ψ, Test ψ → Pauli 6 ψ → Pot V ψ ψ ≤ g ψ
lemma Good.add (a : Good V) (b : Good V') : Good fun x => V x + V' x := by
  obtain ⟨w, g, l, h⟩ := a; obtain ⟨w', g', l', h'⟩ := b
  --> w : Weight V;  g : (Config 12 → ℝ) → ℝ;  l : Tendsto g (NG 12 6) (𝓝 0)
  --> h : ∀ (ψ : (Fin 12 → Space) → ℝ), Test ψ → Pauli 6 ψ → Pot V ψ ψ ≤ g ψ;  w' : Weight V'
  --> g' : (Config 12 → ℝ) → ℝ;  l' : Tendsto g' (NG 12 6) (𝓝 0)
  --> h' : ∀ (ψ : (Fin 12 → Space) → ℝ), Test ψ → Pauli 6 ψ → Pot V' ψ ψ ≤ g' ψ
  exact ⟨w.add w', fun ψ => g ψ + g' ψ, by simpa [unitOf] using l.add l', fun ψ t p => by rw [← Pot_add w w' t.trial t.trial]; /-> ψ : (Fin 12 → Space) → ℝ;  t : Test ψ;  p : Pauli 6 ψ  ⊢ Pot V ψ ψ + Pot V' ψ ψ ≤ (fun ψ => g ψ + g' ψ) ψ -/ exact add_le_add (h ψ t p) (h' ψ t p)⟩
lemma Good.mul (a : Good V) {c : ℝ} (hc : 0 ≤ c) : Good fun x => c * V x := by
  obtain ⟨w, g, l, h⟩ := a
  --> w : Weight V;  g : (Config 12 → ℝ) → ℝ;  l : Tendsto g (NG 12 6) (𝓝 0)
  --> h : ∀ (ψ : (Fin 12 → Space) → ℝ), Test ψ → Pauli 6 ψ → Pot V ψ ψ ≤ g ψ
  exact ⟨w.const_mul c, fun ψ => c * g ψ, by simpa [unitOf] using l.const_mul c, fun ψ t p => by simp only [Pot, mul_assoc, integral_const_mul]; /-> ψ : (Fin 12 → Space) → ℝ;  t : Test ψ;  p : Pauli 6 ψ  ⊢ c * ∫ (a : Config 12), V a * (ψ a * ψ a) ≤ c * g ψ -/ exact mul_le_mul_of_nonneg_left (h ψ t p) hc⟩
lemma Good.sum {V : ℕ → Config 12 → ℝ} (n) (h : ∀ k < n, Good (V k)) : Good fun x => ∑ k ∈ range n, V k x := by
  induction n with
  --> h : ∀ k < 0, Good (V k)  ⊢ Good fun x => ∑ k ∈ range 0, V k x
  | zero => exact ⟨by simp only [sum_range_zero]; fun_prop, _, tendsto_const_nhds, by simp [Pot]⟩
  --> ih : (∀ k < n, Good (V k)) → Good fun x => ∑ k ∈ range n, V k x;  h : ∀ k < n + 1, Good (V k)
  --> ⊢ Good fun x => ∑ k ∈ range (n + 1), V k x
  | succ n ih => simp only [sum_range_succ]; /-> ⊢ Good fun x => ∑ k ∈ range n, V k x + V n x -/ exact (ih fun k _ => h k (by omega)).add (h n (by omega))
lemma Good.le (a : Good V) (w : Weight V') {C : ℝ} (l : ∀ᵐ x, V' x ≤ C + V x) : ∀ᶠ ψ in NG 12 6, mean V' ψ ≤ C + 0.001 := by
  obtain ⟨w', g, z, h⟩ := a
  --> w' : Weight V;  g : (Config 12 → ℝ) → ℝ;  z : Tendsto g (NG 12 6) (𝓝 0)
  --> h : ∀ (ψ : (Fin 12 → Space) → ℝ), Test ψ → Pauli 6 ψ → Pot V ψ ψ ≤ g ψ
  filter_upwards [ng 12 6, z.eventually_lt_const (show (0:ℝ) < 0.001 by norm_num)] with ψ ⟨t, p, o⟩ z
  --> ψ : Config 12 → ℝ;  t : Test ψ;  p : Pauli 6 ψ;  o : ∫ (x : Fin 12 → Space), ψ x ^ 2 = 1
  --> z : g ψ < 1e-3
  have := Pot_mono w (by fun_prop) t.trial l
  --> this : Pot V' ψ ψ ≤ Pot (fun x => C + V x) ψ ψ
  rw [← Pot_add (by fun_prop) w' t.trial t.trial, Pot_const, o] at this
  --> this : Pot V' ψ ψ ≤ C * 1 + Pot V ψ ψ
  have e : mean V' ψ = Pot V' ψ ψ := by simp [mean, Pot, sq]
  linarith [h ψ t p]
lemma good_ag {u b I} (hu : BL u) (hb : Barta b) (h : EE 12 6 + I ≤ EE 11 5) : Good fun x => ∑ i, AG u b I i x := by
  have tu := hu.temp
  --> tu : Tempered u
  have w := AG_w (N := 12) tu hb I
  --> w : ∀ (i : Fin 12), Weight (AG u b I i)
  refine ⟨.sum _ fun i _ => w i, _, small_w hu (.inr rfl), fun ψ t p => ?_⟩
  --> ψ : (Fin 12 → Space) → ℝ;  t : Test ψ;  p : Pauli 6 ψ
  --> ⊢ Pot (fun x => ∑ i, AG u b I i x) ψ ψ ≤ ∑ i, QT univ (EE 12 6) (fun x => u (x i) ^ 2 * ψ x) ψ
  rw [← Pot_sum _ w t.trial]; refine sum_le_sum fun i _ => ?_
  --> i : Fin 12;  x✝ : i ∈ univ  ⊢ Pot (AG u b I i) ψ ψ ≤ QT univ (EE 12 6) (fun x => u (x i) ^ 2 * ψ x) ψ
  have a : Trial fun x => u (x i) * ψ x := by fun_prop
  have c : ∀ i : Fin 12, #({i}ᶜ : Finset _) = 11 ∧ (#({i}ᶜ ∩ Up 12 6) = 5 ∨ #({i}ᶜ ∩ Up 12 6) = 6) := by decide
  --> c : ∀ (i : Fin 12), #{i}ᶜ = 11 ∧ (#({i}ᶜ ∩ Up 12 6) = 5 ∨ #({i}ᶜ ∩ Up 12 6) = 6)
  have := (lowT a (PT_mul p u i)).trans (QT_mono (E := EE 12 6 + I) a (by
    --> ⊢ EE 12 6 + I ≤ EE (#{i}ᶜ) #({i}ᶜ ∩ Up 12 6)
    rcases c i with ⟨a, b | b⟩ <;> rw [a, b]
    --> hb : Barta b✝;  w : ∀ (i : Fin 12), Weight (AG u b✝ I i);  a : #{i}ᶜ = 11;  b : #({i}ᶜ ∩ Up 12 6) = 5
    --> ⊢ EE 12 6 + I ≤ EE 11 5
    exacts [h, h.trans (EE_symm 6 5)]))
  --> this : 0 ≤ QT {i}ᶜ (EE 12 6 + I) (fun x => u (x i) * ψ x) fun x => u (x i) * ψ x
  linarith [agmon tu hb t.trial i (EE 12 6) I]
def ind (T : Finset (Fin N)) (i : Fin N) : ℝ := if i ∈ T then 0 else 1
lemma sum_sets (a b : Fin N → ℝ) : ∑ T : Finset (Fin N), ∏ i, (if i ∈ T then a i else b i) = ∏ i, (a i + b i) := by
  rw [Fintype.prod_add]; refine sum_congr rfl fun T _ => ?_
  rw [prod_ite]; congr 2 <;> ext <;> simp
def prb (s : Fin N → ℝ) (T : Finset (Fin N)) : ℝ := ∏ i, if i ∈ T then 1 - s i else s i
lemma mom (s : Fin N → ℝ) (A : Finset (Fin N)) : ∑ T, prb s T * ∏ i ∈ A, ind T i = ∏ i ∈ A, s i := by
  simp only [prb, ← Fintype.prod_ite_mem A, ← prod_mul_distrib]
  --> ⊢ (∑ T, ∏ x, (if x ∈ T then 1 - s x else s x) * if x ∈ A then ind T x else 1) = ∏ i, if i ∈ A then s i else 1
  convert sum_sets (fun i => if i ∈ A then 0 else 1 - s i) s using 1
  --> ⊢ … = ∑ T, ∏ i, if i ∈ T then if i ∈ A then 0 else 1 - s i else s i
  · congr! 2; unfold ind; /-> a✝¹ : x✝¹ ∈ univ;  x✝ : Fin N;  a✝ : x✝ ∈ univ  ⊢ ((if x✝ ∈ x✝¹ then 1 - s x✝ else s x✝) * if x✝ ∈ A then if x✝ ∈ x✝¹ then 0 else 1 else 1) = if x✝ ∈ x✝¹ then if x✝ ∈ A then 0 else 1 - s x✝ else s x✝ -/ split_ifs <;> simp
  --> ⊢ (∏ i, if i ∈ A then s i else 1) = ∏ i, ((if i ∈ A then 0 else 1 - s i) + s i)
  · congr! 1; /-> x✝ : Fin N;  a✝ : x✝ ∈ univ  ⊢ (if x✝ ∈ A then s x✝ else 1) = (if x✝ ∈ A then 0 else 1 - s x✝) + s x✝ -/ split_ifs <;> simp
def PS (f : Fin N → Fin N → ℝ) : ℝ := (∑ i, ∑ j ∈ univ.erase i, f i j) / 2
def CF (q : ℕ → ℝ) (b : Space → ℝ) (x : Config N) (s : Fin N → ℝ) : ℝ :=
  q 0 + ∑ i, s i * (q 1 + b (x i) + vv (x i)) + PS fun i j => (s i + s j - s i * s j) / ‖x i - x j‖ + s i * s j * q 2
lemma CF_mean (q b) (x : Config N) (s) : ∑ T, prb s T * CF q b x (ind T) = CF q b x s := by
  have m0 : ∑ T, prb s T = 1 := by simpa using mom s ∅
  have m1 (i) : ∑ T, prb s T * ind T i = s i := by simpa using mom s {i}
  have m2 (i j) (h : i ≠ j) : ∑ T, prb s T * ind T i * ind T j = s i * s j := by simpa [prod_pair h, mul_assoc] using mom s {i, j}
  simp only [CF, mul_add (prb _ _), sum_add_distrib (f := fun T => prb s T * _ + _), sum_add_distrib (f := fun T => prb s T * _)]
  --> ⊢ (∑ x, prb s x * q 0 + ∑ x_1, prb s x_1 * ∑ i, ind x_1 i * (q 1 + b (x i) + vv (x i)) + ∑ x_1, prb s x_1 * PS fun i j => (ind x_1 i + ind x_1 j - ind x_1 i * ind x_1 j) / ‖x i - x j‖ + ind x_1 i * ind x_1 j * q 2) = q 0 + ∑ i, s i * (q 1 + b (x i) + vv (x i)) + PS fun i j => (s i + s j - s i * s j) / ‖x i - x j‖ + s i * s j * q 2
  congr 1; congr 1
  --> ⊢ ∑ x, prb s x * q 0 = q 0
  · rw [← sum_mul, m0, one_mul]
  --> ⊢ ∑ x_1, prb s x_1 * ∑ i, ind x_1 i * (q 1 + b (x i) + vv (x i)) = ∑ i, s i * (q 1 + b (x i) + vv (x i))
  · simp only [mul_sum]; rw [sum_comm]; /-> ⊢ ∑ y, ∑ x_1, prb s x_1 * (ind x_1 y * (q 1 + b (x y) + vv (x y))) = ∑ i, s i * (q 1 + b (x i) + vv (x i)) -/ simp only [← mul_assoc, ← sum_mul, m1]
  --> ⊢ (∑ x_1, …) = …
  simp only [PS, ← mul_div_assoc, ← sum_div, mul_sum]; congr 1
  --> ⊢ ∑ i, ∑ x_1, ∑ i_1 ∈ univ.erase x_1, prb s i * ((ind i x_1 + ind i i_1 - ind i x_1 * ind i i_1) / ‖x x_1 - x i_1‖ + ind i x_1 * ind i i_1 * q 2) = ∑ x_1, ∑ x_2 ∈ univ.erase x_1, ((s x_1 + s x_2 - s x_1 * s x_2) / ‖x x_1 - x x_2‖ + s x_1 * s x_2 * q 2)
  rw [sum_comm]; refine sum_congr rfl fun i _ => ?_
  --> i : Fin N;  x✝ : i ∈ univ
  --> ⊢ ∑ x_1, ∑ i_1 ∈ univ.erase i, prb s x_1 * ((ind x_1 i + ind x_1 i_1 - ind x_1 i * ind x_1 i_1) / ‖x i - x i_1‖ + ind x_1 i * ind x_1 i_1 * q 2) = ∑ x_1 ∈ univ.erase i, ((s i + s x_1 - s i * s x_1) / ‖x i - x x_1‖ + s i * s x_1 * q 2)
  rw [sum_comm]; refine sum_congr rfl fun j h => ?_
  --> j : Fin N;  h : j ∈ univ.erase i
  --> ⊢ ∑ x_1, prb s x_1 * ((ind x_1 i + ind x_1 j - ind x_1 i * ind x_1 j) / ‖x i - x j‖ + ind x_1 i * ind x_1 j * q 2) = (s i + s j - s i * s j) / ‖x i - x j‖ + s i * s j * q 2
  simp only [mul_add, mul_sub, ← mul_div_assoc, ← mul_assoc, sum_add_distrib, sum_sub_distrib, ← sum_div, ← sum_mul, m1, m2 i j (ne_of_mem_erase h).symm]
def qd (q : ℕ → ℝ) (k : ℝ) : ℝ := q 0 + q 1 * k + q 2 * (k * (k - 1) / 2)
lemma CF_ind (q b) (x : Config N) (T) : Rest b T (qd q #Tᶜ) x = CF q b x (ind T) := by
  have a (f : Fin N → ℝ) : ∑ i ∈ Tᶜ, f i = ∑ i, ind T i * f i := by rw [← Fintype.sum_ite_mem]; /-> ⊢ (∑ i, if i ∈ Tᶜ then f i else 0) = ∑ i, ind T i * f i -/ simp [ind]
  have c (f : Fin N → ℝ) : ∑ i ∈ T, f i = ∑ i, (1 - ind T i) * f i := by rw [← Fintype.sum_ite_mem]; congr! 1; unfold ind; /-> x✝ : Fin N;  a✝ : x✝ ∈ univ  ⊢ (if x✝ ∈ T then f x✝ else 0) = (1 - if x✝ ∈ T then 0 else 1) * f x✝ -/ split_ifs <;> simp
  have k : (#Tᶜ : ℝ) = ∑ i, ind T i := by simpa using a 1
  have d (i) : ind T i * ind T i = ind T i := by unfold ind; /-> ⊢ ((if i ∈ T then 0 else 1) * if i ∈ T then 0 else 1) = if i ∈ T then 0 else 1 -/ split_ifs <;> simp
  have e (i j) : (ind T i + ind T j - ind T i * ind T j) / ‖x i - x j‖ = 1 / ‖x i - x j‖ - (1 - ind T i) * ((1 - ind T j) * (1 / ‖x i - x j‖)) := by ring
  simp only [Rest, VT, sum_add_distrib, ← sum_div]
  --> ⊢ qd q ↑(#Tᶜ) + ∑ i ∈ Tᶜ, b (x i) + (∑ x_1, vv (x x_1) + (∑ i, ∑ j, 1 / ‖x i - x j‖) / 2) - (∑ x_1 ∈ T, vv (x x_1) + (∑ i ∈ T, ∑ j ∈ T, 1 / ‖x i - x j‖) / 2) = CF q b x (ind T)
  simp only [CF, PS, a, c, k, qd, sum_erase_eq_sub (mem_univ _), e, sub_self, norm_zero, div_zero, mul_zero, zero_add, d]
  --> ⊢ q 0 + q 1 * ∑ i, ind T i + q 2 * ((∑ i, ind T i) * (∑ i, ind T i - 1) / 2) + ∑ i, ind T i * b (x i) + … - (∑ i, (1 - ind T i) * vv (x i) + (∑ i, (1 - ind T i) * ∑ i_1, (1 - ind T i_1) * (1 / ‖x i - x i_1‖)) / 2) = q 0 + ∑ i, ind T i * (q 1 + b (x i) + vv (x i)) + (∑ x_1, (∑ x_2, (1 / ‖x x_1 - x x_2‖ - (1 - ind T x_1) * ((1 - ind T x_2) * (1 / ‖x x_1 - x x_2‖)) + ind T x_1 * ind T x_2 * q 2) - ind T x_1 * q 2)) / 2
  simp only [sum_add_distrib, sum_sub_distrib, ← mul_sum, ← sum_mul, mul_add, sub_mul _ _ (vv _), one_mul]; /-> ⊢ … - (∑ x_1, vv (x x_1) - ∑ x_1, ind T x_1 * vv (x x_1) + …) = q 0 + ((∑ i, ind T i) * q 1 + ∑ i, ind T i * b (x i) + ∑ x_1, ind T x_1 * vv (x x_1)) + (∑ x_1, ∑ x_2, 1 / ‖x x_1 - x x_2‖ - ∑ x_1, (1 - ind T x_1) * ∑ i, (1 - ind T i) * (1 / ‖x x_1 - x i‖) + ((∑ i, ind T i) * ∑ i, ind T i) * q 2 - (∑ i, ind T i) * q 2) / 2 -/ ring
def CV (q : ℕ → ℝ) (b θ : Space → ℝ) (x : Config N) : ℝ := CF q b x (fun i => Real.sin (θ (x i)) ^ 2) - ∑ i, gradSq θ (x i) / 2
lemma good_cut {θ b q} (hθ : Tempered θ) (hb : Barta b) (h : ∀ a < 7, ∀ c < 7, EE 12 6 + qd q (12 - (a : ℕ) - (c : ℕ)) ≤ EE (a + c) a) : Good (CV q b θ) := by
  let χ := fun (T : Finset (Fin 12)) (x : Config 12) => ∏ i, if i ∈ T then Real.cos (θ (x i)) else Real.sin (θ (x i))
  have tc (T) : Tempered (χ T) := .prod _ fun i _ => .ite (by fun_prop) (by fun_prop)
  have c2 (T x) : χ T x ^ 2 = prb (fun i => Real.sin (θ (x i)) ^ 2) T := by simp only [χ, prb, ← prod_pow, ite_pow, Real.cos_sq']
  have c1 (x) : ∑ T, χ T x ^ 2 = 1 := by simp only [c2]; /-> ⊢ ∑ x_1, prb (fun i => Real.sin (θ (x i)) ^ 2) x_1 = 1 -/ simpa using mom (fun i => Real.sin (θ (x i)) ^ 2) ∅
  have w1 (T) : Weight fun x => χ T x ^ 2 * Rest b T (qd q #Tᶜ) x := (Rest_w hb _ _).slow_mul ((tc T).pow 2).slow
  have e1 (x) : ∑ T, χ T x ^ 2 * Rest b T (qd q #Tᶜ) x = CF q b x fun i => Real.sin (θ (x i)) ^ 2 := by simp only [c2, CF_ind, CF_mean]
  have w2 := Weight.sum univ fun T _ => w1 T
  --> w2 : Weight fun x => ∑ i, χ i x ^ 2 * Rest b i (qd q ↑(#iᶜ)) x
  simp only [e1] at w2
  --> w2 : Weight fun x => CF q b x fun i => Real.sin (θ (x i)) ^ 2
  have w3 : Weight fun x : Config 12 => ∑ i, gradSq θ (x i) / 2 := .sum _ fun i _ => (wc (by fun_prop) i).div_const 2
  have w : Weight (CV (N := 12) q b θ) := w2.sub w3
  refine ⟨w, _, ng0 12 6, fun ψ t p => ?_⟩
  --> ψ : (Fin 12 → Space) → ℝ;  t : Test ψ;  p : Pauli 6 ψ  ⊢ Pot (CV q b θ) ψ ψ ≤ QT univ (EE 12 6) ψ ψ
  have t := t.trial
  --> t : Trial ψ
  have k (T) : Pot (fun x => χ T x ^ 2 * Rest b T (qd q #Tᶜ) x) ψ ψ ≤ QT univ (EE 12 6) (fun x => χ T x * ψ x) (fun x => χ T x * ψ x) := by
    have a := t.tempered_mul (tc T)
    --> a : Trial fun x => χ T x * ψ x
    have d := drop hb a T (EE 12 6) (qd q #Tᶜ)
    --> d : ((QT T (EE 12 6 + qd q ↑(#Tᶜ)) (fun x => χ T x * ψ x) fun x => χ T x * ψ x) + Pot (Rest b T (qd q ↑(#Tᶜ))) (fun x => χ T x * ψ x) fun x => χ T x * ψ x) ≤ QT univ (EE 12 6) (fun x => χ T x * ψ x) fun x => χ T x * ψ x
    have l := lowT (m := 6) (T := T) a fun i hi j hj ne s x => by
      --> i : Fin 12;  hi : i ∈ T;  j : Fin 12;  hj : j ∈ T;  ne : i ≠ j;  s : ↑i < 6 ↔ ↑j < 6
      --> x : Fin 12 → Space  ⊢ χ T (x ∘ ⇑(Equiv.swap i j)) * ψ (x ∘ ⇑(Equiv.swap i j)) = -(χ T x * ψ x)
      simp only [p i j ne s, mul_neg]; congr 2
      --> ⊢ χ T (x ∘ ⇑(Equiv.swap i j)) = χ T x
      refine Fintype.prod_equiv (Equiv.swap i j) _ _ fun k => ?_
      --> k : Fin 12
      --> ⊢ (if k ∈ T then Real.cos (θ ((x ∘ ⇑(Equiv.swap i j)) k)) else Real.sin (θ ((x ∘ ⇑(Equiv.swap i j)) k))) = if (Equiv.swap i j) k ∈ T then Real.cos (θ (x ((Equiv.swap i j) k))) else Real.sin (θ (x ((Equiv.swap i j) k)))
      have : Equiv.swap i j k ∈ T ↔ k ∈ T := by rw [Equiv.swap_apply_def]; /-> ⊢ (if k = i then j else if k = j then i else k) ∈ T ↔ k ∈ T -/ split_ifs <;> simp [*]
      simp only [this, Function.comp]
    --> l : 0 ≤ QT T (EE (#T) #(T ∩ Up 12 6)) (fun x => χ T x * ψ x) fun x => χ T x * ψ x
    have := h #(T ∩ Up 12 6) ((card_le_card inter_subset_right).trans_lt (by decide)) #(T \ Up 12 6) ((card_le_card (sdiff_subset_sdiff (subset_univ T) subset_rfl)).trans_lt (by decide))
    --> this : EE 12 6 + qd q (12 - ↑(#(T ∩ Up 12 6)) - ↑(#(T \ Up 12 6))) ≤ EE (#(T ∩ Up 12 6) + #(T \ Up 12 6)) #(T ∩ Up 12 6)
    have c : (12 : ℝ) - #T = #Tᶜ := by rw [sub_eq_iff_eq_add]; norm_cast; rw [card_compl_add_card]; /-> ⊢ 12 = Fintype.card (Fin 12) -/ rfl
    rw [sub_sub, ← Nat.cast_add, card_inter_add_card_sdiff, c] at this
    --> this : EE 12 6 + qd q ↑(#Tᶜ) ≤ EE (#T) #(T ∩ Up 12 6)
    rw [Pot_mul] at d; /-> d : … + Pot (fun x => χ T x ^ 2 * Rest b T (qd q ↑(#Tᶜ)) x) ψ ψ ≤ … -/ linarith [QT_mono (T := T) a this]
  have s := sum_le_sum fun T (_ : T ∈ univ) => (k T).trans_eq (QT_ims (tc T) t)
  --> s : ∑ i, Pot (fun x => χ i x ^ 2 * Rest b i (qd q ↑(#iᶜ)) x) ψ ψ ≤ ∑ i, (QT univ (EE 12 6) (fun x => χ i x ^ 2 * ψ x) ψ + Pot (fun x => ∑ i_1, gradSqOf i_1 (χ i) x / 2) ψ ψ)
  rw [sum_add_distrib, Pot_sum _ w1 t, Pot_sum _ (fun T => by have := tc T; generalize χ T = c at this ⊢; fun_prop) t, ← QT_sum _ (fun T => t.tempered_mul ((tc T).pow 2)) t] at s
  --> s : Pot (fun x => ∑ i, …) ψ ψ ≤ QT univ (EE 12 6) (fun x => ∑ i, χ i x ^ 2 * ψ x) ψ + Pot (fun x => ∑ i, ∑ i_1, gradSqOf i_1 (χ i) x / 2) ψ ψ
  simp only [e1, ← sum_mul, c1, one_mul] at s
  --> s : Pot (fun x => CF q b x fun i => Real.sin (θ (x i)) ^ 2) ψ ψ ≤ QT univ (EE 12 6) (fun x => ψ x) ψ + …
  have e2 : Pot (fun x => ∑ T, ∑ i, gradSqOf i (χ T) x / 2) ψ ψ = Pot (fun x => ∑ i, gradSq θ (x i) / 2) ψ ψ := by
    refine integral_congr_ae ?_
    --> ⊢ (fun x => … x * (ψ x * ψ x)) =ᵐ[volume] fun x => (fun x => ∑ i, gradSq θ (x i) / 2) x * (ψ x * ψ x)
    filter_upwards [ae_all_iff.2 fun T => (tc T).ae_differentiableAt, ae_all_iff.2 fun i : Fin 12 => ae_particle hθ.ae_differentiableAt i] with x a d
    --> x : Config 12;  a : ∀ (i : Finset (Fin 12)), DifferentiableAt ℝ (χ i) x
    --> d : ∀ (i : Fin 12), DifferentiableAt ℝ θ (x i)
    --> ⊢ (∑ T, ∑ i, gradSqOf i (χ T) x / 2) * (ψ x * ψ x) = (∑ i, gradSq θ (x i) / 2) * (ψ x * ψ x)
    congr 1; rw [sum_comm]; refine sum_congr rfl fun i _ => ?_
    --> i : Fin 12;  x✝ : i ∈ univ  ⊢ ∑ x_1, gradSqOf i (χ x_1) x / 2 = gradSq θ (x i) / 2
    rw [← sum_div]; congr 1; unfold gradSqOf gradSq; rw [sum_comm]; refine sum_congr rfl fun k _ => ?_
    --> k : Fin 3;  x✝ : k ∈ univ  ⊢ ∑ x_1, pd (unitOf i k) (χ x_1) x ^ 2 = pd (unit k) θ (x i) ^ 2
    have e (T) : pd (unitOf i k) (χ T) x = ∏ j, if j ∈ T then (if j = i then -Real.sin (θ (x i)) * pd (unit k) θ (x i) else Real.cos (θ (x j))) else
        (if j = i then Real.cos (θ (x i)) * pd (unit k) θ (x i) else Real.sin (θ (x j))) := by
      refine pd_of_line (a T) ?_
      --> ⊢ HasDerivAt (fun t => χ T (x + t • unitOf i k)) (∏ j, …) 0
      simp only [χ, ← mul_prod_erase univ _ (mem_univ i)]
      have l := hline (d i) (unit k)
      --> l : HasDerivAt (fun t => θ (x i + t • unit k)) (pd (unit k) θ (x i)) 0  ⊢ (long)
      have P (t : ℝ) : (∏ j ∈ univ.erase i, if j ∈ T then Real.cos (θ ((x + t • unitOf i k) j)) else Real.sin (θ ((x + t • unitOf i k) j))) = ∏ j ∈ univ.erase i, if j ∈ T then (if j = i then -Real.sin (θ (x i)) * pd (unit k) θ (x i) else Real.cos (θ (x j))) else
        (if j = i then Real.cos (θ (x i)) * pd (unit k) θ (x i) else Real.sin (θ (x j))) := prod_congr rfl fun j h => by simp [unitOf, ne_of_mem_erase h]
      simp only [P, if_true]
      refine HasDerivAt.mul_const (𝕜 := ℝ) (𝔸 := ℝ) ?_ _
      --> ⊢ HasDerivAt (fun t => if i ∈ T then Real.cos (θ ((x + t • unitOf i k) i)) else Real.sin (θ ((x + t • unitOf i k) i))) (if i ∈ T then … else …) 0
      split_ifs
      --> h✝ : i ∈ T
      --> ⊢ HasDerivAt (fun t => Real.cos (θ ((x + t • unitOf i k) i))) (-Real.sin (θ (x i)) * pd (unit k) θ (x i)) 0
      · simpa [unitOf] using l.cos
      --> h✝ : i ∉ T
      --> ⊢ HasDerivAt (fun t => Real.sin (θ ((x + t • unitOf i k) i))) (Real.cos (θ (x i)) * pd (unit k) θ (x i)) 0
      · simpa [unitOf] using l.sin
    simp only [e, ← prod_pow, ite_pow, sum_sets]
    --> ⊢ ∏ i_1, ((if i_1 = i then (-Real.sin (θ (x i)) * pd (unit k) θ (x i)) ^ 2 else Real.cos (θ (x i_1)) ^ 2) + if i_1 = i then (Real.cos (θ (x i)) * pd (unit k) θ (x i)) ^ 2 else Real.sin (θ (x i_1)) ^ 2) = pd (unit k) θ (x i) ^ 2
    rw [Fintype.prod_eq_single i (fun j h => by simp [h])]; /-> ⊢ ((if i = i then … else Real.cos (θ (x i)) ^ 2) + if i = i then … else Real.sin (θ (x i)) ^ 2) = pd (unit k) θ (x i) ^ 2 -/ simp [mul_pow, ← add_mul]
  have e3 := Pot_add w w3 t t
  --> e3 : Pot (CV q b θ) ψ ψ + Pot (fun x => ∑ i, gradSq θ (x i) / 2) ψ ψ = Pot (fun x => CV q b θ x + ∑ i, gradSq θ (x i) / 2) ψ ψ
  simp only [CV, sub_add_cancel] at e3
  --> e3 : … = Pot (fun x => CF q b x fun i => Real.sin (θ (x i)) ^ 2) ψ ψ
  linarith
end QM.W
end
end

-- Module Pair
section
noncomputable section
namespace QM.W
open Finset Filter Topology Numerics
variable {N p s t c d j : ℕ} {x y : Space}
def Leg : ℕ → ℝ → ℝ
  | 0, _ => 1 | 1, t => t | 2, t => (3 * t ^ 2 - 1) / 2 | 3, t => (5 * t ^ 3 - 3 * t) / 2 | _, t => (35 * t ^ 4 - 30 * t ^ 2 + 3) / 8
def dot (a b : Space) : ℝ := a 0 * b 0 + a 1 * b 1 + a 2 * b 2
lemma dot_comm (a b) : dot a b = dot b a := by unfold dot; ring
lemma leg_pos (l) (h : l < 5) : ∃ K, PosKernel K ∧ ∀ a b, dot a a = 1 → dot b b = 1 → Leg l (dot a b) = K a b := by
  have k (c : ℝ) (h : 0 ≤ c) (f : Space → ℝ) : PosKernel fun a b => c * (f a * f b) := (posKernel_rank_one f).const_mul h
  interval_cases l
  --> h : 0 < 5  ⊢ ∃ K, PosKernel K ∧ ∀ (a b : Space), dot a a = 1 → dot b b = 1 → Leg 0 (dot a b) = K a b
  · refine ⟨_, (k (1) (by norm_num) fun a => 1), fun a b ha hb => ?_⟩
    --> a b : Space;  ha : dot a a = 1;  hb : dot b b = 1  ⊢ Leg 0 (dot a b) = 1 * (1 * 1)
    trans (1) * dot a b ^ 0 * (dot a a * dot b b) ^ 0
    --> ⊢ Leg 0 (dot a b) = 1 * dot a b ^ 0 * (dot a a * dot b b) ^ 0
    · simp only [Leg, ha, hb]; /-> ⊢ 1 = 1 * dot a b ^ 0 * (1 * 1) ^ 0 -/ ring
    --> ⊢ 1 * dot a b ^ 0 * (dot a a * dot b b) ^ 0 = 1 * (1 * 1)
    · unfold dot; /-> ⊢ 1 * (a.ofLp 0 * b.ofLp 0 + a.ofLp 1 * b.ofLp 1 + a.ofLp 2 * b.ofLp 2) ^ 0 * ((a.ofLp 0 * a.ofLp 0 + a.ofLp 1 * a.ofLp 1 + a.ofLp 2 * a.ofLp 2) * (b.ofLp 0 * b.ofLp 0 + b.ofLp 1 * b.ofLp 1 + b.ofLp 2 * b.ofLp 2)) ^ 0 = 1 * (1 * 1) -/ ring
  --> h : 1 < 5  ⊢ ∃ K, PosKernel K ∧ ∀ (a b : Space), dot a a = 1 → dot b b = 1 → Leg 1 (dot a b) = K a b
  · refine ⟨_, (((k (1) (by norm_num) fun a => a 2).add (k (1) (by norm_num) fun a => a 0)).add (k (1) (by norm_num) fun a => a 1)), fun a b ha hb => ?_⟩
    --> a b : Space;  ha : dot a a = 1;  hb : dot b b = 1
    --> ⊢ Leg 1 (dot a b) = 1 * (a.ofLp 2 * b.ofLp 2) + 1 * (a.ofLp 0 * b.ofLp 0) + 1 * (a.ofLp 1 * b.ofLp 1)
    trans (1) * dot a b ^ 1 * (dot a a * dot b b) ^ 0
    --> ⊢ Leg 1 (dot a b) = 1 * dot a b ^ 1 * (dot a a * dot b b) ^ 0
    · simp only [Leg, ha, hb]; /-> ⊢ dot a b = 1 * dot a b ^ 1 * (1 * 1) ^ 0 -/ ring
    --> ⊢ 1 * dot a b ^ 1 * (dot a a * dot b b) ^ 0 = …
    · unfold dot; /-> ⊢ 1 * (a.ofLp 0 * b.ofLp 0 + a.ofLp 1 * b.ofLp 1 + a.ofLp 2 * b.ofLp 2) ^ 1 * ((a.ofLp 0 * a.ofLp 0 + a.ofLp 1 * a.ofLp 1 + a.ofLp 2 * a.ofLp 2) * (b.ofLp 0 * b.ofLp 0 + b.ofLp 1 * b.ofLp 1 + b.ofLp 2 * b.ofLp 2)) ^ 0 = … -/ ring
  --> h : 2 < 5  ⊢ ∃ K, PosKernel K ∧ ∀ (a b : Space), dot a a = 1 → dot b b = 1 → Leg 2 (dot a b) = K a b
  · refine ⟨_, (((((k (1) (by norm_num) fun a => -a 0^2/2 - a 1^2/2 + a 2^2).add (k (1/3) (by norm_num) fun a => 3*a 0*a 2)).add (k (1/3) (by norm_num) fun a => 3*a 1*a 2)).add (k (1/12) (by norm_num) fun a => 3*a 0^2 - 3*a 1^2)).add (k (1/12) (by norm_num) fun a => 6*a 0*a 1)), fun a b ha hb => ?_⟩
    --> a b : Space;  ha : dot a a = 1;  hb : dot b b = 1
    --> ⊢ Leg 2 (dot a b) = 1 * ((-a.ofLp 0 ^ 2 / 2 - a.ofLp 1 ^ 2 / 2 + a.ofLp 2 ^ 2) * (-b.ofLp 0 ^ 2 / 2 - b.ofLp 1 ^ 2 / 2 + b.ofLp 2 ^ 2)) + 1 / 3 * (3 * a.ofLp 0 * a.ofLp 2 * (3 * b.ofLp 0 * b.ofLp 2)) + 1 / 3 * (3 * a.ofLp 1 * a.ofLp 2 * (3 * b.ofLp 1 * b.ofLp 2)) + 1 / 12 * ((3 * a.ofLp 0 ^ 2 - 3 * a.ofLp 1 ^ 2) * (3 * b.ofLp 0 ^ 2 - 3 * b.ofLp 1 ^ 2)) + 1 / 12 * (6 * a.ofLp 0 * a.ofLp 1 * (6 * b.ofLp 0 * b.ofLp 1))
    trans (3/2) * dot a b ^ 2 * (dot a a * dot b b) ^ 0 + (-1/2) * dot a b ^ 0 * (dot a a * dot b b) ^ 1
    --> ⊢ Leg 2 (dot a b) = 3 / 2 * dot a b ^ 2 * (dot a a * dot b b) ^ 0 + -1 / 2 * dot a b ^ 0 * (dot a a * dot b b) ^ 1
    · simp only [Leg, ha, hb]; /-> ⊢ (3 * dot a b ^ 2 - 1) / 2 = 3 / 2 * dot a b ^ 2 * (1 * 1) ^ 0 + -1 / 2 * dot a b ^ 0 * (1 * 1) ^ 1 -/ ring
    --> ⊢ 3 / 2 * dot a b ^ 2 * (dot a a * dot b b) ^ 0 + -1 / 2 * dot a b ^ 0 * (dot a a * dot b b) ^ 1 = …
    · unfold dot; ring
  --> h : 3 < 5  ⊢ ∃ K, PosKernel K ∧ ∀ (a b : Space), dot a a = 1 → dot b b = 1 → Leg 3 (dot a b) = K a b
  · refine ⟨_, (((((((k (1) (by norm_num) fun a => -3*a 0^2*a 2/2 - 3*a 1^2*a 2/2 + a 2^3).add (k (1/6) (by norm_num) fun a => -3*a 0^3/2 - 3*a 0*a 1^2/2 + 6*a 0*a 2^2)).add (k (1/6) (by norm_num) fun a => -3*a 0^2*a 1/2 - 3*a 1^3/2 + 6*a 1*a 2^2)).add (k (1/60) (by norm_num) fun a => 15*a 0^2*a 2 - 15*a 1^2*a 2)).add (k (1/60) (by norm_num) fun a => 30*a 0*a 1*a 2)).add (k (1/360) (by norm_num) fun a => 15*a 0^3 - 45*a 0*a 1^2)).add (k (1/360) (by norm_num) fun a => 45*a 0^2*a 1 - 15*a 1^3)), fun a b ha hb => ?_⟩
    --> a b : Space;  ha : dot a a = 1;  hb : dot b b = 1  ⊢ (long)
    trans (5/2) * dot a b ^ 3 * (dot a a * dot b b) ^ 0 + (-3/2) * dot a b ^ 1 * (dot a a * dot b b) ^ 1
    --> ⊢ Leg 3 (dot a b) = 5 / 2 * dot a b ^ 3 * (dot a a * dot b b) ^ 0 + -3 / 2 * dot a b ^ 1 * (dot a a * dot b b) ^ 1
    · simp only [Leg, ha, hb]; /-> ⊢ (5 * dot a b ^ 3 - 3 * dot a b) / 2 = 5 / 2 * dot a b ^ 3 * (1 * 1) ^ 0 + -3 / 2 * dot a b ^ 1 * (1 * 1) ^ 1 -/ ring
    · unfold dot; ring
  --> h : 4 < 5  ⊢ ∃ K, PosKernel K ∧ ∀ (a b : Space), dot a a = 1 → dot b b = 1 → Leg 4 (dot a b) = K a b
  · refine ⟨_, (((((((((k (1) (by norm_num) fun a => 3*a 0^4/8 + 3*a 0^2*a 1^2/4 - 3*a 0^2*a 2^2 + 3*a 1^4/8 - 3*a 1^2*a 2^2 + a 2^4).add (k (1/10) (by norm_num) fun a => -15*a 0^3*a 2/2 - 15*a 0*a 1^2*a 2/2 + 10*a 0*a 2^3)).add (k (1/10) (by norm_num) fun a => -15*a 0^2*a 1*a 2/2 - 15*a 1^3*a 2/2 + 10*a 1*a 2^3)).add (k (1/180) (by norm_num) fun a => -15*a 0^4/2 + 45*a 0^2*a 2^2 + 15*a 1^4/2 - 45*a 1^2*a 2^2)).add (k (1/180) (by norm_num) fun a => -15*a 0^3*a 1 - 15*a 0*a 1^3 + 90*a 0*a 1*a 2^2)).add (k (1/2520) (by norm_num) fun a => 105*a 0^3*a 2 - 315*a 0*a 1^2*a 2)).add (k (1/2520) (by norm_num) fun a => 315*a 0^2*a 1*a 2 - 105*a 1^3*a 2)).add (k (1/20160) (by norm_num) fun a => 105*a 0^4 - 630*a 0^2*a 1^2 + 105*a 1^4)).add (k (1/20160) (by norm_num) fun a => 420*a 0^3*a 1 - 420*a 0*a 1^3)), fun a b ha hb => ?_⟩
    --> a b : Space;  ha : dot a a = 1;  hb : dot b b = 1  ⊢ (long)
    trans (35/8) * dot a b ^ 4 * (dot a a * dot b b) ^ 0 + (-15/4) * dot a b ^ 2 * (dot a a * dot b b) ^ 1 + (3/8) * dot a b ^ 0 * (dot a a * dot b b) ^ 2
    --> ⊢ Leg 4 (dot a b) = 35 / 8 * dot a b ^ 4 * (dot a a * dot b b) ^ 0 + -15 / 4 * dot a b ^ 2 * (dot a a * dot b b) ^ 1 + 3 / 8 * dot a b ^ 0 * (dot a a * dot b b) ^ 2
    · simp only [Leg, ha, hb]; /-> ⊢ (35 * dot a b ^ 4 - 30 * dot a b ^ 2 + 3) / 8 = 35 / 8 * dot a b ^ 4 * (1 * 1) ^ 0 + -15 / 4 * dot a b ^ 2 * (1 * 1) ^ 1 + 3 / 8 * dot a b ^ 0 * (1 * 1) ^ 2 -/ ring
    · unfold dot; ring
lemma leg_one (l) : Leg l 1 = 1 := by unfold Leg; /-> ⊢ (match l, 1 with | 0, x => 1 | 1, t => t | 2, t => (3 * t ^ 2 - 1) / 2 | 3, t => (5 * t ^ 3 - 3 * t) / 2 | x, t => (35 * t ^ 4 - 30 * t ^ 2 + 3) / 8) = 1 -/ split <;> norm_num
lemma leg_ons (l) (h : l < 5) (a : Fin N → ℝ) (r : ℝ) (u : Fin N → Space) (o : ∀ i, dot (u i) (u i) = 1) :
    ∑ i, (a i * r * Leg l (u i 2) - a i * a i / 2) - r ^ 2 / 2 ≤ PS fun i j => a i * a j * Leg l (dot (u i) (u j)) := by
  obtain ⟨K, P, e⟩ := leg_pos l h
  --> K : Space → Space → ℝ;  P : PosKernel K
  --> e : ∀ (a b : Space), dot a a = 1 → dot b b = 1 → Leg l (dot a b) = K a b
  have z : dot !₂[0, 0, 1] !₂[0, 0, 1] = 1 := by simp [dot]
  have z1 (a) : dot a !₂[0, 0, 1] = a 2 := by simp [dot]
  have z2 (a) : dot !₂[0, 0, 1] a = a 2 := by simp [dot]
  have := P.nonneg (N + 1) (Fin.cons (-r) a) (Fin.cons !₂[0, 0, 1] u)
  --> this : 0 ≤ ∑ i, ∑ j, Fin.cons (-r) a i * K (Fin.cons !₂[0, 0, 1] u i) (Fin.cons !₂[0, 0, 1] u j) * Fin.cons (-r) a j
  simp only [Fin.sum_univ_succ, Fin.cons_zero, Fin.cons_succ, ← e _ _ z z, z] at this
  --> this : 0 ≤ -r * Leg l 1 * -r + ∑ x, -r * K !₂[0, 0, 1] (u x) * a x + ∑ x, (a x * K (u x) !₂[0, 0, 1] * -r + ∑ x_1, a x * K (u x) (u x_1) * a x_1)
  simp only [← e _ _ z (o _), ← e _ _ (o _) z, ← e _ _ (o _) (o _), z1, z2, leg_one, sum_add_distrib] at this
  --> this : 0 ≤ -r * 1 * -r + ∑ x, -r * Leg l ((u x).ofLp 2) * a x + (∑ x, a x * Leg l ((u x).ofLp 2) * -r + ∑ x, ∑ x_1, a x * Leg l (dot (u x) (u x_1)) * a x_1)
  have e1 (i) : -r * Leg l (u i 2) * a i = -(a i * r * Leg l (u i 2)) := by ring
  have e2 (i) : a i * Leg l (u i 2) * -r = -(a i * r * Leg l (u i 2)) := by ring
  have e3 (i j) : a i * Leg l (dot (u i) (u j)) * a j = a i * a j * Leg l (dot (u i) (u j)) := by ring
  simp only [e1, e2, e3, sum_neg_distrib] at this
  --> this : 0 ≤ -r * 1 * -r + -∑ x, a x * r * Leg l ((u x).ofLp 2) + (-∑ x, a x * r * Leg l ((u x).ofLp 2) + ∑ x, ∑ x_1, a x * a x_1 * Leg l (dot (u x) (u x_1)))
  simp only [PS, sum_erase_eq_sub (mem_univ _), o, leg_one, mul_one, sum_sub_distrib, ← sum_div]; /-> ⊢ ∑ x, a x * r * Leg l ((u x).ofLp 2) - (∑ i, a i * a i) / 2 - r ^ 2 / 2 ≤ (∑ x, ∑ x_1, a x * a x_1 * Leg l (dot (u x) (u x_1)) - ∑ i, a i * a i) / 2 -/ linarith
lemma PS_sum {ι} (s : Finset ι) (f : ι → Fin N → Fin N → ℝ) : ∑ k ∈ s, PS (f k) = PS fun i j => ∑ k ∈ s, f k i j := by
  simp only [PS, ← sum_div]; rw [sum_comm]; congr! 2; /-> x✝ : Fin N;  a✝ : x✝ ∈ univ  ⊢ ∑ x ∈ s, ∑ j ∈ univ.erase x✝, f x x✝ j = ∑ x ∈ univ.erase x✝, ∑ k ∈ s, f k x✝ x -/ exact sum_comm
lemma PS_add (f g : Fin N → Fin N → ℝ) : PS f + PS g = PS fun i j => f i j + g i j := by simp only [PS, sum_add_distrib, add_div]
lemma PS_mul (c : ℝ) (f : Fin N → Fin N → ℝ) : c * PS f = PS fun i j => c * f i j := by simp only [PS, ← mul_sum, mul_div_assoc]
lemma PS_le {f g : Fin N → Fin N → ℝ} (h : ∀ i j, i ≠ j → f i j ≤ g i j) : PS f ≤ PS g := by
  unfold PS; gcongr with i _ j m; /-> i : Fin N;  a✝ : i ∈ univ;  j : Fin N;  m : j ∈ univ.erase i  ⊢ f i j ≤ g i j -/ exact h i j (ne_of_mem_erase m).symm
lemma PS_sym (f : Fin N → Fin N → ℝ) : PS (fun i j => f i j + f j i) = ∑ i, (∑ j, f i j - f i i) := by
  simp only [PS, sum_erase_eq_sub (mem_univ _), sum_sub_distrib, sum_add_distrib]; rw [sum_comm (f := fun i j => f j i)]; /-> ⊢ (∑ x, ∑ x_1, f x x_1 + ∑ y, ∑ x, f y x - (∑ x, f x x + ∑ x, f x x)) / 2 = ∑ x, ∑ j, f x j - ∑ x, f x x -/ ring
lemma PS_w (w : Fin N → ℝ) (x : Config N) : ∑ i, w i * WW i x = PS fun i j => (w i + w j) / ‖x i - x j‖ := by
  convert (PS_sym fun i j => w i / ‖x i - x j‖).symm using 1
  --> ⊢ ∑ i, w i * WW i x = ∑ i, (∑ j, w i / ‖x i - x j‖ - w i / ‖x i - x i‖)
  · simp [WW, mul_sum, div_eq_mul_inv]
  --> ⊢ (PS fun i j => (w i + w j) / ‖x i - x j‖) = PS fun i j => w i / ‖x i - x j‖ + w j / ‖x j - x i‖
  · congr! 3; rw [add_div]; congr 2; /-> x✝¹ x✝ : Fin N  ⊢ ‖x x✝¹ - x x✝‖ = ‖x x✝ - x x✝¹‖ -/ exact norm_sub_rev ..
lemma lowq_le {a b t : ℝ} (b1 b2 b3 b4) (l : -1 ≤ a) (r : b ≤ 1) (h : t ∈ Set.Icc a b) : lowq b1 b2 b3 b4 (curv b2 b3 b4) a b ≤ lser b1 b2 b3 b4 t := by
  have := min_ends_sub_le (f := lser b1 b2 b3 b4) (f' := fun t => b1 + t * (2 * b2 + t * (3 * b3 + t * (4 * b4)))) (f'' := fun t => 2 * b2 + 6 * (b3 * t) + 12 * (b4 * t ^ 2)) (M := 2 * |b2| + 6 * |b3| + 12 * |b4|) (fun x m => by
    --> x : ℝ;  m : x ∈ Set.Icc a b
    --> ⊢ HasDerivAt (lser b1 b2 b3 b4) (b1 + x * (2 * b2 + x * (3 * b3 + x * (4 * b4)))) x ∧ HasDerivAt (fun t => b1 + t * (2 * b2 + t * (3 * b3 + t * (4 * b4)))) (2 * b2 + 6 * (b3 * x) + 12 * (b4 * x ^ 2)) x ∧ 2 * b2 + 6 * (b3 * x) + 12 * (b4 * x ^ 2) ≤ 2 * |b2| + 6 * |b3| + 12 * |b4|
    have d := hasDerivAt_id' x
    --> d : HasDerivAt (fun x => x) 1 x
    refine ⟨(d.fun_mul ((d.fun_mul ((d.fun_mul ((d.mul_const _).const_add _)).const_add _)).const_add _)).congr_deriv (by ring), ((d.fun_mul ((d.fun_mul ((d.mul_const _).const_add _)).const_add _)).const_add _).congr_deriv (by ring), ?_⟩
    --> ⊢ 2 * b2 + 6 * (b3 * x) + 12 * (b4 * x ^ 2) ≤ 2 * |b2| + 6 * |b3| + 12 * |b4|
    have o : |x| ≤ 1 := abs_le.2 ⟨l.trans m.1, m.2.trans r⟩
    grw [le_abs_self (b3 * x), le_abs_self (b4 * x ^ 2), abs_mul, abs_mul, abs_pow, o]; linarith [le_abs_self b2]) (by positivity) h
  --> this : min (lser b1 b2 b3 b4 a) (lser b1 b2 b3 b4 b) - (2 * |b2| + 6 * |b3| + 12 * |b4|) * (b - a) ^ 2 / 8 ≤ lser b1 b2 b3 b4 t
  unfold lowq curv; /-> ⊢ min (lser b1 b2 b3 b4 a) (lser b1 b2 b3 b4 b) - (2 * |b2| + 6 * |b3| + 12 * |b4|) / 8 * (b - a) ^ 2 ≤ lser b1 b2 b3 b4 t -/ linarith
def kser (p s c t d : ℕ) (z : ℝ) : ℝ := ∑ l ∈ range 5, kk p s c t d l * Leg l z
lemma sum5 (f : ℕ → ℝ) : ∑ l ∈ range 5, f l = f 0 + f 1 + f 2 + f 3 + f 4 := by simp [sum_range_succ]
lemma dir_dot (p : 0 < ‖y‖) : dot (dir y) (dir y) = 1 := by simpa only [dot, sq] using dir_sq p
lemma pair_le (F : Num.Facts) (H : 1 = pairOK p s c t d) (l : d ≤ c) (a : In (gid p) c ‖x‖) (b : In (gid p) d ‖y‖) (ne : x ≠ y) (w : 0 ≤ om p s c t d) :
    kser p s c t d (dot (dir x) (dir y)) + (lin p s t c + lin p t s d) ≤ om p s c t d / ‖x - y‖ + a2 p c d := by
  have e : ‖x - y‖ ^ 2 = (‖x‖ - ‖y‖) ^ 2 + 2 * ‖x‖ * ‖y‖ * (1 - dot (dir x) (dir y)) := by
    have : ‖x‖ * ‖y‖ * dot (dir x) (dir y) = dot x y := by simp only [dot, dir_mul a.pos, dir_mul b.pos]; /-> ⊢ ‖x‖ * ‖y‖ * ((dir x).ofLp 0 * (dir y).ofLp 0 + (dir x).ofLp 1 * (dir y).ofLp 1 + (dir x).ofLp 2 * (dir y).ofLp 2) = ‖x‖ * (dir x).ofLp 0 * (‖y‖ * (dir y).ofLp 0) + ‖x‖ * (dir x).ofLp 1 * (‖y‖ * (dir y).ofLp 1) + ‖x‖ * (dir x).ofLp 2 * (‖y‖ * (dir y).ofLp 2) -/ ring
    rw [nsq]; simp only [PiLp.sub_apply]; unfold dot at *; /-> this : ‖x‖ * ‖y‖ * ((dir x).ofLp 0 * (dir y).ofLp 0 + (dir x).ofLp 1 * (dir y).ofLp 1 + (dir x).ofLp 2 * (dir y).ofLp 2) = x.ofLp 0 * y.ofLp 0 + x.ofLp 1 * y.ofLp 1 + x.ofLp 2 * y.ofLp 2  ⊢ (x.ofLp 0 - y.ofLp 0) ^ 2 + (x.ofLp 1 - y.ofLp 1) ^ 2 + (x.ofLp 2 - y.ofLp 2) ^ 2 = (‖x‖ - ‖y‖) ^ 2 + 2 * ‖x‖ * ‖y‖ * (1 - ((dir x).ofLp 0 * (dir y).ofLp 0 + (dir x).ofLp 1 * (dir y).ofLp 1 + (dir x).ofLp 2 * (dir y).ofLp 2)) -/ linarith only [this, nsq x, nsq y]
  have m : dot (dir x) (dir y) ∈ Set.Icc (-1) 1 := by
    have k (s : ℝ) (k) := sq_nonneg (dir x k + s * dir y k)
    --> k : ∀ (s : ℝ) (k : Fin 3), 0 ≤ ((dir x).ofLp k + s * (dir y).ofLp k) ^ 2
    unfold dot; /-> ⊢ (dir x).ofLp 0 * (dir y).ofLp 0 + (dir x).ofLp 1 * (dir y).ofLp 1 + (dir x).ofLp 2 * (dir y).ofLp 2 ∈ Set.Icc (-1) 1 -/ constructor <;> linarith only [dir_sq a.pos, dir_sq b.pos, k 1 0, k 1 1, k 1 2, k (-1) 0, k (-1) 1, k (-1) 2]
  generalize dot (dir x) (dir y) = z at *
  --> z : ℝ;  e : ‖x - y‖ ^ 2 = (‖x‖ - ‖y‖) ^ 2 + 2 * ‖x‖ * ‖y‖ * (1 - z);  m : z ∈ Set.Icc (-1) 1
  --> ⊢ kser p s c t d z + (lin p s t c + lin p t s d) ≤ om p s c t d / ‖x - y‖ + a2 p c d
  have sub (P : ℝ → ℝ → Prop) (H : ∀ a < 8, P (tg (32 * a)) (tg (32 * a + 32)) ∨ ∀ b < 4, P (tg (32 * a + 8 * b)) (tg (32 * a + 8 * b + 8)) ∨ ∀ i < 4, P (tg (32 * a + 8 * b + 2 * i)) (tg (32 * a + 8 * b + 2 * i + 2))) :
      ∃ u v, P u v ∧ z ∈ Set.Icc u v ∧ -1 ≤ u ∧ v ≤ 1 := by
    have r := F.2.2.2.2.2.2.2.1
    --> r : ∀ j < 257, -1 ≤ tg j ∧ tg j ≤ 1
    obtain ⟨a, ha, k⟩ := exists_mesh_cell (fun a => tg (32 * a)) (m := 8) (x := z) (by simp) (by simpa [mesh F] using m)
    --> a : ℕ;  ha : a < 8;  k : z ∈ Set.Icc (tg (32 * a)) (tg (32 * (a + 1)))
    rcases H a ha with H | H; /-> H : P (tg (32 * a)) (tg (32 * a + 32)) -/ · exact ⟨_, _, H, k, (r _ (by omega)).1, (r _ (by omega)).2⟩
    --> H : ∀ b < 4, P (tg (32 * a + 8 * b)) (tg (32 * a + 8 * b + 8)) ∨ ∀ i < 4, P (tg (32 * a + 8 * b + 2 * i)) (tg (32 * a + 8 * b + 2 * i + 2))
    obtain ⟨b, hb, k⟩ := exists_mesh_cell (fun b => tg (32 * a + 8 * b)) (m := 4) (x := z) (by simp) k
    --> b : ℕ;  hb : b < 4;  k : z ∈ Set.Icc (tg (32 * a + 8 * b)) (tg (32 * a + 8 * (b + 1)))
    rcases H b hb with H | H; /-> H : P (tg (32 * a + 8 * b)) (tg (32 * a + 8 * b + 8)) -/ · exact ⟨_, _, H, k, (r _ (by omega)).1, (r _ (by omega)).2⟩
    --> H : ∀ i < 4, P (tg (32 * a + 8 * b + 2 * i)) (tg (32 * a + 8 * b + 2 * i + 2))
    obtain ⟨i, hi, k⟩ := exists_mesh_cell (fun i => tg (32 * a + 8 * b + 2 * i)) (m := 4) (x := z) (by simp) k
    --> i : ℕ;  hi : i < 4;  k : z ∈ Set.Icc (tg (32 * a + 8 * b + 2 * i)) (tg (32 * a + 8 * b + 2 * (i + 1)))
    exact ⟨_, _, H i hi, k, (r _ (by omega)).1, (r _ (by omega)).2⟩
  unfold pairOK at H
  extract_lets g w' k2 k3 k4 b0 b1 b2 b3 b4 M D1 D0 o at H
  --> g : ℕ;  w' k2 k3 k4 b0 b1 b2 b3 b4 M D1 D0 : ℝ;  o : ℝ → ℝ → ℕ
  --> H : 1 = if ∀ a < 8, 1 = o (tg (32 * a)) (tg (32 * a + 32)) ∨ ∀ b < 4, 1 = o (tg (32 * a + 8 * b)) (tg (32 * a + 8 * b + 8)) ∨ ∀ i < 4, 1 = o (tg (32 * a + 8 * b + 2 * i)) (tg (32 * a + 8 * b + 2 * i + 2)) then 1 else 0
  obtain ⟨u, v, H, k, r⟩ := sub (fun u v => 1 = o u v) (ok H)
  --> u v : ℝ;  H : 1 = o u v;  k : z ∈ Set.Icc u v;  r : -1 ≤ u ∧ v ≤ 1
  replace H := ok H
  --> H : 0 ≤ (b0 + 3 * w' * if c < gn g then 1 / √(D0 - D1 * (u + v) / 2) else 0) - w' * (if c < gn g then 1 / √(D0 - D1 * (u + v) / 2) else 0) ^ 3 * D0 + lowq (b1 + w' * (if c < gn g then 1 / √(D0 - D1 * (u + v) / 2) else 0) ^ 3 * D1) b2 b3 b4 M u v
  replace H := H.trans (add_le_add le_rfl (lowq_le _ _ _ _ r.1 r.2 k))
  --> H : 0 ≤ … + lser … b2 b3 b4 z
  have pd := norm_pos_iff.2 (sub_ne_zero.2 ne)
  --> pd : 0 < ‖x - y‖
  have T (Y : ℝ) (h : 0 ≤ Y) (o : Y = 0 ∨ c < gn (gid p)) : 3 * Y - Y ^ 3 * (sqhi (gx (gid p) (c + 1) - gx (gid p) d) (gx (gid p) c - gx (gid p) (d + 1)) + 2 * gx (gid p) (c + 1) * gx (gid p) (d + 1) * (1 - z)) ≤ 2 / ‖x - y‖ := by
    clear H
    --> H : 1 = if ∀ a < 8, 1 = o✝ (tg (32 * a)) (tg (32 * a + 32)) ∨ ∀ b < 4, 1 = o✝ (tg (32 * a + 8 * b)) (tg (32 * a + 8 * b + 8)) ∨ ∀ i < 4, 1 = o✝ (tg (32 * a + 8 * b + 2 * i)) (tg (32 * a + 8 * b + 2 * i + 2)) then 1 else 0
    rcases o with rfl | o; /-> o : ℝ → ℝ → ℕ;  H : 1 = if ∀ a < 8, 1 = o (tg (32 * a)) (tg (32 * a + 32)) ∨ ∀ b < 4, 1 = o (tg (32 * a + 8 * b)) (tg (32 * a + 8 * b + 8)) ∨ ∀ i < 4, 1 = o (tg (32 * a + 8 * b + 2 * i)) (tg (32 * a + 8 * b + 2 * i + 2)) then 1 else 0;  h : 0 ≤ 0  ⊢ 3 * 0 - 0 ^ 3 * … ≤ 2 / ‖x - y‖ -/ · simp; /-> ⊢ 0 ≤ 2 / ‖x - y‖ -/ positivity
    --> o : c < gn (gid p)
    have h1 := a.hi o; have h2 := b.hi (by omega)
    --> h1 : ‖x‖ < gx (gid p) (c + 1);  h2 : ‖y‖ < gx (gid p) (d + 1)
    trans 3 * Y - Y ^ 3 * ‖x - y‖ ^ 2
    --> ⊢ … ≤ 3 * Y - Y ^ 3 * ‖x - y‖ ^ 2
    · rw [e]; have := sub_nonneg.2 m.2; have := a.pos.trans h1; gcongr
      --> this✝ : 0 ≤ 1 - z;  this : 0 < gx (gid p) (c + 1)
      --> ⊢ (‖x‖ - ‖y‖) ^ 2 ≤ sqhi (gx (gid p) (c + 1) - gx (gid p) d) (gx (gid p) c - gx (gid p) (d + 1))
      exact Bt.hi (.inr ⟨by linarith [a.lo], by linarith [b.lo]⟩)
    --> ⊢ 3 * Y - Y ^ 3 * ‖x - y‖ ^ 2 ≤ 2 / ‖x - y‖
    rw [le_div_iff₀ pd]; /-> ⊢ (3 * Y - Y ^ 3 * ‖x - y‖ ^ 2) * ‖x - y‖ ≤ 2 -/ linarith only [show 0 ≤ (Y * ‖x - y‖ - 1) ^ 2 * (Y * ‖x - y‖ + 2) by positivity]
  simp only [g, w', k2, k3, k4, b0, b1, b2, b3, b4, D1, D0] at H
  generalize hY : (if c < gn (gid p) then _ else (0 : ℝ)) = Y at H
  --> Y : ℝ
  --> hY : (if c < gn (gid p) then 1 / √(sqhi (gx (gid p) (c + 1) - gx (gid p) d) (gx (gid p) c - gx (gid p) (d + 1)) + 2 * gx (gid p) (c + 1) * gx (gid p) (d + 1) - 2 * gx (gid p) (c + 1) * gx (gid p) (d + 1) * (u + v) / 2) else 0) = Y
  have := mul_le_mul_of_nonneg_left (T Y (by rw [← hY]; positivity) (by rw [← hY]; split_ifs with o; exacts [.inr o, .inl rfl])) w
  --> this : om p s c t d * (3 * Y - Y ^ 3 * (sqhi (gx (gid p) (c + 1) - gx (gid p) d) (gx (gid p) c - gx (gid p) (d + 1)) + 2 * gx (gid p) (c + 1) * gx (gid p) (d + 1) * (1 - z))) ≤ om p s c t d * (2 / ‖x - y‖)
  simp only [kser, sum5, Leg, lser] at H ⊢
  --> ⊢ kk p s c t d 0 * 1 + kk p s c t d 1 * z + kk p s c t d 2 * ((3 * z ^ 2 - 1) / 2) + kk p s c t d 3 * ((5 * z ^ 3 - 3 * z) / 2) + kk p s c t d 4 * ((35 * z ^ 4 - 30 * z ^ 2 + 3) / 8) + (lin p s t c + lin p t s d) ≤ om p s c t d / ‖x - y‖ + a2 p c d
  linear_combination H + this / 2
def one (p s c : ℕ) (y : Space) : ℝ := one0 p s c + ∑ l ∈ range 5, kr p s c l * Leg l (dir y 2)
lemma pairs_le (F : Num.Facts) (H : 1 = pairsOK p) (x : Config N) (s c : Fin N → ℕ) (hs : ∀ i, s i < ns p) (a : ∀ i, In (gid p) (c i) ‖x i‖)
    (ne : ∀ i j, i ≠ j → x i ≠ x j) (w : ∀ i j, 0 ≤ om p (s i) (c i) (s j) (c j)) (ct : ∀ f : ℕ → ℝ, ∑ i, f (s i) = cnt p 0 * f 0 + cnt p 1 * f 1) :
    ∑ i, one p (s i) (c i) (x i) - k0 p ≤ PS fun i j => om p (s i) (c i) (s j) (c j) / ‖x i - x j‖ + a2 p (c i) (c j) := by
  have k (i j) (n : i ≠ j) (l : c j ≤ c i) := pair_le F (ok H _ (Nat.lt_succ_of_le (a i).n) _ (Nat.lt_succ_of_le l) _ (hs i) _ (hs j)) l (a i) (a j) (ne i j n) (w i j)
  --> k : ∀ (i j : Fin N), i ≠ j → c j ≤ c i → kser p (s i) (c i) (s j) (c j) (dot (dir (x i)) (dir (x j))) + (lin p (s i) (s j) (c i) + lin p (s j) (s i) (c j)) ≤ om p (s i) (c i) (s j) (c j) / ‖x i - x j‖ + a2 p (c i) (c j)
  refine le_trans ?_ (PS_le (f := fun i j => kser p (s i) (c i) (s j) (c j) (dot (dir (x i)) (dir (x j))) + (lin p (s i) (s j) (c i) + lin p (s j) (s i) (c j))) fun i j n => ?_)
  --> ⊢ ∑ i, one p (s i) (c i) (x i) - k0 p ≤ PS fun i j => kser p (s i) (c i) (s j) (c j) (dot (dir (x i)) (dir (x j))) + (lin p (s i) (s j) (c i) + lin p (s j) (s i) (c j))
  · rw [← PS_add, PS_sym]
    --> ⊢ ∑ i, one p (s i) (c i) (x i) - k0 p ≤ (PS fun i j => …) + ∑ i, (∑ j, lin p (s i) (s j) (c i) - lin p (s i) (s i) (c i))
    have := sum_le_sum fun l (h : l ∈ range 5) => sum_le_sum fun k (_ : k ∈ range (rk p l)) => leg_ons l (mem_range.1 h) (fun i => kv p (s i) (c i) l k) (kref p l k) (fun i => dir (x i)) fun i => dir_dot (a i).pos
    --> this : ∑ i ∈ range 5, ∑ i_1 ∈ range (rk p i), (∑ i_2, (kv p (s i_2) (c i_2) i i_1 * kref p i i_1 * Leg i ((dir (x i_2)).ofLp 2) - kv p (s i_2) (c i_2) i i_1 * kv p (s i_2) (c i_2) i i_1 / 2) - kref p i i_1 ^ 2 / 2) ≤ ∑ i ∈ range 5, ∑ i_1 ∈ range (rk p i), PS fun i_2 j => kv p (s i_2) (c i_2) i i_1 * kv p (s j) (c j) i i_1 * Leg i (dot (dir (x i_2)) (dir (x j)))
    simp only [PS_sum, ← sum_mul] at this
    --> this : ∑ x_1 ∈ range 5, ∑ x_2 ∈ range (rk p x_1), (∑ x_3, (kv p (s x_3) (c x_3) x_1 x_2 * kref p x_1 x_2 * Leg x_1 ((dir (x x_3)).ofLp 2) - kv p (s x_3) (c x_3) x_1 x_2 * kv p (s x_3) (c x_3) x_1 x_2 / 2) - kref p x_1 x_2 ^ 2 / 2) ≤ PS fun i j => ∑ k ∈ range 5, (∑ i_1 ∈ range (rk p k), kv p (s i) (c i) k i_1 * kv p (s j) (c j) k i_1) * Leg k (dot (dir (x i)) (dir (x j)))
    refine le_trans (le_of_eq ?_) (add_le_add this le_rfl)
    --> ⊢ ∑ i, one p (s i) (c i) (x i) - k0 p = ∑ x_1 ∈ range 5, ∑ x_2 ∈ range (rk p x_1), (∑ x_3, (kv p (s x_3) (c x_3) x_1 x_2 * kref p x_1 x_2 * Leg x_1 ((dir (x x_3)).ofLp 2) - kv p (s x_3) (c x_3) x_1 x_2 * kv p (s x_3) (c x_3) x_1 x_2 / 2) - kref p x_1 x_2 ^ 2 / 2) + …
    simp only [fun i => ct fun t => lin p (s i) t (c i), one, one0, k0, kk, kr, sum_add_distrib, sum_sub_distrib, ← sum_div, sum_mul, sum_comm (t := (univ : Finset (Fin N))) (s := range _)]; ring
  --> i j : Fin N;  n : i ≠ j
  --> ⊢ kser p (s i) (c i) (s j) (c j) (dot (dir (x i)) (dir (x j))) + (lin p (s i) (s j) (c i) + lin p (s j) (s i) (c j)) ≤ …
  rcases le_total (c j) (c i) with l | l; /-> l : c j ≤ c i -/ · exact k i j n l
  --> l : c i ≤ c j
  have := k j i n.symm l
  --> this : kser p (s j) (c j) (s i) (c i) (dot (dir (x j)) (dir (x i))) + (lin p (s j) (s i) (c j) + lin p (s i) (s j) (c i)) ≤ om p (s j) (c j) (s i) (c i) / ‖x j - x i‖ + a2 p (c j) (c i)
  rw [norm_sub_rev, dot_comm, add_comm (lin ..)] at this
  --> this : kser p (s j) (c j) (s i) (c i) (dot (dir (x i)) (dir (x j))) + (lin p (s i) (s j) (c i) + lin p (s j) (s i) (c j)) ≤ om p (s j) (c j) (s i) (c i) / ‖x i - x j‖ + a2 p (c j) (c i)
  simpa only [kser, kk, om, a2, mul_comm (kv p (s j) (c j) _ _), mul_comm (slo _ _ (c j)), mul_comm (1 - slo _ _ (c j)), add_comm (wlo p (s j) (c j))] using this
lemma one_le (F : Num.Facts) {z q} (H : 1 = oneOK p s c j z q) (A : Ang j y) : q * Leg 2 (dir y 2) ≤ z + cc p s + one p s c y := by
  have r := And.intro (F.2.2.2.2.2.2.2.1 j (Nat.lt_succ_of_lt A.1)).1 (F.2.2.2.2.2.2.2.1 (j + 1) (Nat.succ_lt_succ A.1)).2
  --> r : -1 ≤ tg j ∧ tg (j + 1) ≤ 1
  have := (ok H).trans (add_le_add le_rfl (add_le_add le_rfl (lowq_le _ _ _ _ r.1 r.2 A.2)))
  --> this : 0 ≤ z + one0 p s c + cc p s + (kr p s c 0 - (kr p s c 2 - q) / 2 + 3 / 8 * kr p s c 4 + lser (kr p s c 1 - 3 / 2 * kr p s c 3) (3 / 2 * (kr p s c 2 - q) - 15 / 4 * kr p s c 4) (5 / 2 * kr p s c 3) (35 / 8 * kr p s c 4) ((dir y).ofLp 2))
  simp only [one, sum5, Leg, lser] at this ⊢; linear_combination this
end QM.W
end
end

-- Module Ion
section
noncomputable section
namespace QM.W
open Finset Filter Topology Numerics
variable {p l a c n g : ℕ} {r : ℝ}
def RR (p l a : ℕ) (r : ℝ) : ℝ := pl (gid p) (orb p l a) r * (max r 1)⁻¹ ^ l
structure OO' (p l a : ℕ) : Prop where
  G : GO (gid p)
  e : orb p l a (gn (gid p)) = 0
  z : ∀ c < 31, orb p l a c = 0
lemma OO'.eq (o : OO' p l a) (h : In (gid p) c r) : r ^ l * RR p l a r = pl (gid p) (orb p l a) r := by
  by_cases k : c < 30; /-> k : c < 30 -/ · simp [RR, h.zero k o.z]
  --> k : ¬c < 30
  have := h.pos
  --> this : 0 < r
  rw [RR, max_eq_left (by linarith [h.G.b, h.G.le (not_lt.1 k) h.n, h.lo]), inv_pow]; /-> ⊢ r ^ l * (pl (gid p) (orb p l a) r * (r ^ l)⁻¹) = pl (gid p) (orb p l a) r -/ field_simp
lemma OO'.last (o : OO' p l a) (h : In (gid p) c r) (k : ¬c < gn (gid p)) : pl (gid p) (orb p l a) r = 0 := by
  rw [h.eq, h.n.antisymm (not_lt.1 k), o.e]; /-> ⊢ 0 + slp (gid p) (gn (gid p)) 0 (orb p l a (nx (gid p) (gn (gid p)))) * (r - gx (gid p) (gn (gid p))) = 0 -/ simp [slp]
lemma RR_t (p l a) : Tempered (RR p l a) := (pl_bl _ _).temp.mul ((Tempered.inv (by fun_prop) one_pos fun r => le_max_right r 1).pow l)
lemma OO'.trial (o : OO' p l a) (m) : Trial (ob (RR p l a) l m) := by
  have t : Tempered (ob (RR p l a) l m) := ((RR_t p l a).comp (by fun_prop)).mul (by fun_prop)
  let b : ContDiffBump (0 : Space) := ⟨|gx (gid p) (gn (gid p))| + 1, _, by positivity, lt_add_one _⟩
  convert (Test.trial ⟨b.contDiff, b.hasCompactSupport⟩).mul_tempered t using 1
  --> ⊢ ob (RR p l a) l m = fun x => ↑b x * ob (RR p l a) l m x
  ext y
  --> y : Space  ⊢ ob (RR p l a) l m y = ↑b y * ob (RR p l a) l m y
  by_cases h : gx (gid p) (gn (gid p)) < ‖y‖
  --> h : gx (gid p) (gn (gid p)) < ‖y‖
  · simp [ob, RR, o.last ⟨o.G, le_rfl, h, by simp⟩ (by simp)]
  --> h : ¬gx (gid p) (gn (gid p)) < ‖y‖
  · rw [b.one_of_mem_closedBall (by simp [b]; linarith [le_abs_self (gx (gid p) (gn (gid p)))]), one_mul]
lemma In.lin (h : In g c r) {ι} (s : Finset ι) (k : ι → ℝ) (v : ι → ℕ → ℝ) : Bt (∑ a ∈ s, k a * v a c) (∑ a ∈ s, k a * v a (nx g c)) (∑ a ∈ s, k a * pl g (v a) r) := by
  convert h.bt fun c => ∑ a ∈ s, k a * v a c using 1
  --> ⊢ ∑ a ∈ s, k a * pl g (v a) r = pl g (fun c => ∑ a ∈ s, k a * v a c) r
  simp only [h.eq, slp]; split_ifs
  --> h✝ : c < gn g
  --> ⊢ ∑ x ∈ s, k x * (v x c + (v x (nx g c) - v x c) / (gx g (c + 1) - gx g c) * (r - gx g c)) = ∑ a ∈ s, k a * v a c + (∑ a ∈ s, k a * v a (nx g c) - ∑ a ∈ s, k a * v a c) / (gx g (c + 1) - gx g c) * (r - gx g c)
  · simp only [← sum_sub_distrib, sum_div, sum_mul, ← sum_add_distrib]; congr! 1; /-> x✝ : ι;  a✝ : x✝ ∈ s  ⊢ k x✝ * (v x✝ c + (v x✝ (nx g c) - v x✝ c) / (gx g (c + 1) - gx g c) * (r - gx g c)) = k x✝ * v x✝ c + (k x✝ * v x✝ (nx g c) - k x✝ * v x✝ c) / (gx g (c + 1) - gx g c) * (r - gx g c) -/ ring
  --> h✝ : ¬c < gn g  ⊢ ∑ x ∈ s, k x * (v x c + 0 * (r - gx g c)) = ∑ a ∈ s, k a * v a c + 0 * (r - gx g c)
  · simp
def FF (p l a : ℕ) (r : ℝ) : ℝ := r ^ l * (pl (gid p) (uu p) r * RR p l a r)
lemma OO'.ff (o : OO' p l a) (h : In (gid p) c r) : FF p l a r = pl (gid p) (uu p) r * pl (gid p) (orb p l a) r := by rw [FF, mul_left_comm, o.eq h]
lemma OO'.der (o : OO' p l a) (h : In (gid p) c r) : HasDerivAt (FF p l a) (slp (gid p) c (uu p c) (uu p (nx (gid p) c)) * pl (gid p) (orb p l a) r + pl (gid p) (uu p) r * slp (gid p) c (orb p l a c) (orb p l a (nx (gid p) c))) r :=
  ((h.der _).fun_mul (h.der _)).congr_of_eventuallyEq (h.ev.mono fun _ h => o.ff h)
lemma OO'.cell (o : OO' p l a) (z : ∀ c < 61, uu p c = 0) (h : In (gid p) c r) (x : Config (p % 6 + p / 6)) (d : _ → ℕ) (hd : ∀ j, In (gid p) (d j) ‖x j‖) :
    r ^ 2 * deriv (FF p l a) r ^ 2 / 2 + r ^ 2 * FF p l a r ^ 2 * (l * (l + 1) / 2 / r ^ 2 + ip p - vn r + ∑ j, 1 / max r ‖x j‖) ≤
    if c < gn (gid p) then ec p l a c - flo p l a c * ∑ j, dk (gid p) c (d j) else 0 := by
  rw [(o.der h).deriv, o.ff h]
  --> ⊢ r ^ 2 * (slp (gid p) c (uu p c) (uu p (nx (gid p) c)) * pl (gid p) (orb p l a) r + pl (gid p) (uu p) r * slp (gid p) c (orb p l a c) (orb p l a (nx (gid p) c))) ^ 2 / 2 + r ^ 2 * (pl (gid p) (uu p) r * pl (gid p) (orb p l a) r) ^ 2 * … ≤ …
  split_ifs with k; swap; /-> k : ¬c < gn (gid p)  ⊢ r ^ 2 * (slp (gid p) c (uu p c) (uu p (nx (gid p) c)) * pl (gid p) (orb p l a) r + pl (gid p) (uu p) r * slp (gid p) c (orb p l a c) (orb p l a (nx (gid p) c))) ^ 2 / 2 + r ^ 2 * (pl (gid p) (uu p) r * pl (gid p) (orb p l a) r) ^ 2 * (↑l * (↑l + 1) / 2 / r ^ 2 + ip p - vn r + ∑ j, 1 / max r ‖x j‖) ≤ 0 -/ · simp [o.last h k, slp, k]
  --> k : c < gn (gid p)
  --> ⊢ r ^ 2 * (slp (gid p) c (uu p c) (uu p (nx (gid p) c)) * pl (gid p) (orb p l a) r + pl (gid p) (uu p) r * slp (gid p) c (orb p l a c) (orb p l a (nx (gid p) c))) ^ 2 / 2 + r ^ 2 * (pl (gid p) (uu p) r * pl (gid p) (orb p l a) r) ^ 2 * (↑l * (↑l + 1) / 2 / r ^ 2 + ip p - vn r + ∑ j, 1 / max r ‖x j‖) ≤ ec p l a c - flo p l a c * ∑ j, dk (gid p) c (d j)
  have nx : nx (gid p) c = c + 1 := if_pos k
  --> ⊢ r ^ 2 * (slp (gid p) c (uu p c) (uu p (Numerics.nx (gid p) c)) * pl (gid p) (orb p l a) r + pl (gid p) (uu p) r * slp (gid p) c (orb p l a c) (orb p l a (Numerics.nx (gid p) c))) ^ 2 / 2 + … ≤ …
  by_cases w : c < 60; /-> w : c < 60 -/ · simp [ec, w, h.zero w z, nx, flo, z c (by omega), z (c + 1) (by omega), slp, sqlo]
  --> w : ¬c < 60
  have b1 := h.bt (uu p); have b2 := h.bt (orb p l a)
  --> b1 : Bt (uu p c) (uu p (Numerics.nx (gid p) c)) (pl (gid p) (uu p) r)
  --> b2 : Bt (orb p l a c) (orb p l a (Numerics.nx (gid p) c)) (pl (gid p) (orb p l a) r)
  have b3 := h.lin univ ![slp (gid p) c (uu p c) (uu p (c + 1)), slp (gid p) c (orb p l a c) (orb p l a (c + 1))] ![orb p l a, uu p]
  simp [nx] at b1 b2 b3
  --> b1 : Bt (uu p c) (uu p (c + 1)) (pl (gid p) (uu p) r)
  --> b2 : Bt (orb p l a c) (orb p l a (c + 1)) (pl (gid p) (orb p l a) r)
  --> b3 : Bt (slp (gid p) c (uu p c) (uu p (c + 1)) * orb p l a c + slp (gid p) c (orb p l a c) (orb p l a (c + 1)) * uu p c) (slp (gid p) c (uu p c) (uu p (c + 1)) * orb p l a (c + 1) + slp (gid p) c (orb p l a c) (orb p l a (c + 1)) * uu p (c + 1)) (slp (gid p) c (uu p c) (uu p (c + 1)) * pl (gid p) (orb p l a) r + slp (gid p) c (orb p l a c) (orb p l a (c + 1)) * pl (gid p) (uu p) r)
  simp only [mul_comm (slp _ _ (orb ..) _)] at b3
  --> b3 : Bt (… + uu p c * …) (… + uu p (c + 1) * …) (… + pl (gid p) (uu p) r * …)
  have p0 := h.wall (not_lt.1 w); have p1 := h.pos; have lo := h.lo; have hi := h.hi k
  --> p0 : 0 < gx (gid p) c;  p1 : 0 < r;  lo : gx (gid p) c < r;  hi : r < gx (gid p) (c + 1)
  have f1 : flo p l a c ≤ r ^ 2 * (pl (gid p) (uu p) r * pl (gid p) (orb p l a) r) ^ 2 := by
    rw [flo, mul_pow]; /-> ⊢ gx (gid p) c ^ 2 * (sqlo (uu p c) (uu p (c + 1)) * sqlo (orb p l a c) (orb p l a (c + 1))) ≤ r ^ 2 * (pl (gid p) (uu p) r ^ 2 * pl (gid p) (orb p l a) r ^ 2) -/ exact mul_le_mul (by gcongr) (mul_le_mul b1.lo b2.lo (sqlo_nn ..) (sq_nonneg _)) (mul_nonneg (sqlo_nn ..) (sqlo_nn ..)) (sq_nonneg _)
  have f2 : r ^ 2 * (pl (gid p) (uu p) r * pl (gid p) (orb p l a) r) ^ 2 ≤ fhi p l a c := by
    rw [fhi, mul_pow]; /-> ⊢ r ^ 2 * (pl (gid p) (uu p) r ^ 2 * pl (gid p) (orb p l a) r ^ 2) ≤ gx (gid p) (c + 1) ^ 2 * (sqhi (uu p c) (uu p (c + 1)) * sqhi (orb p l a c) (orb p l a (c + 1))) -/ exact mul_le_mul (by gcongr) (mul_le_mul b1.hi b2.hi (sq_nonneg _) ((sq_nonneg _).trans b1.hi)) (by positivity) (sq_nonneg _)
  have k1 (j) : 0 ≤ dk (gid p) c (d j) ∧ 1 / max r ‖x j‖ + dk (gid p) c (d j) ≤ 1 / gx (gid p) c := by
    unfold dk; split_ifs with e
    --> e : c < d j
    --> ⊢ 0 ≤ 1 / gx (gid p) (c + 1) - 1 / gx (gid p) (d j) ∧ 1 / max r ‖x j‖ + (1 / gx (gid p) (c + 1) - 1 / gx (gid p) (d j)) ≤ 1 / gx (gid p) c
    · have a := h.G.le (c := c + 1) e (hd j).n
      --> o : OO' p l a✝;  b2 : Bt (orb p l a✝ c) (orb p l a✝ (c + 1)) (pl (gid p) (orb p l a✝) r)
      --> b3 : Bt (… * orb p l a✝ c + uu p c * slp (gid p) c (orb p l a✝ c) (orb p l a✝ (c + 1))) (… * orb p l a✝ (c + 1) + uu p (c + 1) * slp (gid p) c (orb p l a✝ c) (orb p l a✝ (c + 1))) (… * pl (gid p) (orb p l a✝) r + pl (gid p) (uu p) r * slp (gid p) c (orb p l a✝ c) (orb p l a✝ (c + 1)))
      --> f1 : flo p l a✝ c ≤ r ^ 2 * (pl (gid p) (uu p) r * pl (gid p) (orb p l a✝) r) ^ 2
      --> f2 : r ^ 2 * (pl (gid p) (uu p) r * pl (gid p) (orb p l a✝) r) ^ 2 ≤ fhi p l a✝ c
      --> a : gx (gid p) (c + 1) ≤ gx (gid p) (d j)
      have q := p1.trans hi
      --> q : 0 < gx (gid p) (c + 1)
      refine ⟨sub_nonneg.2 (by gcongr), ?_⟩
      --> ⊢ 1 / max r ‖x j‖ + (1 / gx (gid p) (c + 1) - 1 / gx (gid p) (d j)) ≤ 1 / gx (gid p) c
      linarith only [one_div_le_one_div_of_le (q.trans_le a) (le_max_of_le_right (b := r) (hd j).lo.le), one_div_le_one_div_of_le p0 (lo.trans hi).le]
    --> e : ¬c < d j  ⊢ 0 ≤ 0 ∧ 1 / max r ‖x j‖ + 0 ≤ 1 / gx (gid p) c
    · exact ⟨le_rfl, by rw [add_zero]; /-> ⊢ 1 / max r ‖x j‖ ≤ 1 / gx (gid p) c -/ exact one_div_le_one_div_of_le p0 (le_max_of_le_left lo.le)⟩
  have k2 := sum_le_sum fun j (_ : j ∈ univ) => (k1 j).2
  --> k2 : ∑ i, (1 / max r ‖x i‖ + dk (gid p) c (d i)) ≤ ∑ i, 1 / gx (gid p) c
  rw [sum_add_distrib, sum_const, card_fin, nsmul_eq_mul, mul_one_div] at k2
  --> k2 : ∑ x_1, 1 / max r ‖x x_1‖ + ∑ x, dk (gid p) c (d x) ≤ ↑(p % 6 + p / 6) / gx (gid p) c
  have k3 := mul_le_mul_of_nonneg_right f1 (sum_nonneg fun j (_ : j ∈ univ) => (k1 j).1)
  --> k3 : flo p l a c * ∑ i, dk (gid p) c (d i) ≤ r ^ 2 * (pl (gid p) (uu p) r * pl (gid p) (orb p l a) r) ^ 2 * ∑ i, dk (gid p) c (d i)
  have k4 : vn (gx (gid p) (c + 1)) ≤ vn r := by unfold vn; /-> ⊢ 6 / max (gx (gid p) (c + 1)) 1.333 + 5 / max (gx (gid p) (c + 1)) 1.765 + 2 / max (gx (gid p) (c + 1)) √9.197897 + 1 / max (gx (gid p) (c + 1)) 4.036 ≤ 6 / max r 1.333 + 5 / max r 1.765 + 2 / max r √9.197897 + 1 / max r 4.036 -/ gcongr
  have k5 : ((l * (l + 1) : ℕ) : ℝ) / 2 / r ^ 2 ≤ (l * (l + 1) : ℕ) / 2 / gx (gid p) c ^ 2 := by gcongr
  have k6 := mm_le (by positivity) f1 f2 (sub_le_sub (sub_le_sub (sub_le_sub_right k4 (ip p)) k2) k5)
  --> k6 : mm (flo p l a c) (fhi p l a c) (vn (gx (gid p) (c + 1)) - ip p - ↑(p % 6 + p / 6) / gx (gid p) c - ↑(l * (l + 1)) / 2 / gx (gid p) c ^ 2) ≤ r ^ 2 * (pl (gid p) (uu p) r * pl (gid p) (orb p l a) r) ^ 2 * (vn r - ip p - (∑ x_1, 1 / max r ‖x x_1‖ + ∑ x, dk (gid p) c (d x)) - ↑(l * (l + 1)) / 2 / r ^ 2)
  have k7 := mul_le_mul (pow_le_pow_left₀ p1.le hi.le 2) b3.hi (sq_nonneg _) (sq_nonneg _)
  --> k7 : r ^ 2 * (slp (gid p) c (uu p c) (uu p (c + 1)) * pl (gid p) (orb p l a) r + pl (gid p) (uu p) r * slp (gid p) c (orb p l a c) (orb p l a (c + 1))) ^ 2 ≤ gx (gid p) (c + 1) ^ 2 * sqhi (slp (gid p) c (uu p c) (uu p (c + 1)) * orb p l a c + uu p c * slp (gid p) c (orb p l a c) (orb p l a (c + 1))) (slp (gid p) c (uu p c) (uu p (c + 1)) * orb p l a (c + 1) + uu p (c + 1) * slp (gid p) c (orb p l a c) (orb p l a (c + 1)))
  simp only [ec, w, if_false, nx]; push_cast at k6 ⊢
  --> k6 : mm (flo p l a c) (fhi p l a c) (vn (gx (gid p) (c + 1)) - ip p - (↑(p % 6) + ↑(p / 6)) / gx (gid p) c - ↑l * (↑l + 1) / 2 / gx (gid p) c ^ 2) ≤ … * (… - ↑l * (↑l + 1) / 2 / r ^ 2)
  --> ⊢ (long)
  linear_combination k3 + k6 + k7 / 2
lemma OO'.dir (o : OO' p l a) (hl : l < 7) (z : ∀ c < 61, uu p c = 0) (x : Config (p % 6 + p / 6)) (d : _ → ℕ) (hd : ∀ j, In (gid p) (d j) ‖x j‖) :
    ∑ m ∈ Ms l, ∫ y, Dir (fun y => U p y * ob (RR p l a) l m y) (ip p) x y ≤ ∑ c ∈ range (gn (gid p)), (gx (gid p) (c + 1) - gx (gid p) c) * ((2 * l + 1) * (ec p l a c - flo p l a c * ∑ j, dk (gid p) c (d j))) := by
  let G := fun r => pl (gid p) (uu p) r * RR p l a r
  have e (m) : (fun y => U p y * ob (RR p l a) l m y) = ob G l m := by ext; /-> x✝ : Space  ⊢ U p x✝ * ob (RR p l a) l m x✝ = ob G l m x✝ -/ simp only [ob, G, U, mul_assoc]
  have t (m) : Trial (ob G l m) := e m ▸ (o.trial m).tempered_mul (pl_bl _ _).rad.temp
  have r : Rapid fun y => ∑ m ∈ Ms l, ob G l m y ^ 2 := .sum _ fun m _ => by have := t m; /-> m : ℤ;  x✝ : m ∈ Ms l;  this : Trial (ob G l m)  ⊢ Rapid fun y => ob G l m y ^ 2 -/ fun_prop
  have cG : Continuous G := ((pl_bl _ _).temp.mul (RR_t p l a)).continuous
  have N := rep_newton (ρ := fun r => cl l * FF p l a r ^ 2) (by change Measurable fun r => cl l * (r ^ l * G r) ^ 2; fun_prop) r (ob_sq hl G)
  --> N : ∀ (x : Space), Rep (fun y => (∑ m ∈ Ms l, ob G l m y ^ 2) / ‖y - x‖) fun r => 4 * Real.pi * r ^ 2 * (cl l * FF p l a r ^ 2) / max r ‖x‖
  have r0 := rep_rad (ρ := fun r => cl l * FF p l a r ^ 2) r.integrable (.of_forall (ob_sq hl G))
  --> r0 : Rep (fun y => ∑ m ∈ Ms l, ob G l m y ^ 2) fun r => 4 * Real.pi * (r ^ 2 * (cl l * FF p l a r ^ 2))
  have r1 := rep_rad (ρ := fun r => cl l * (deriv (FF p l a) r ^ 2 + l * (l + 1) * FF p l a r ^ 2 / r ^ 2)) (G := fun y => ∑ m ∈ Ms l, gradSq (ob G l m) y)
    (integrable_finsetSum _ fun m _ => by have := t m; fun_prop) (o.G.ae.mono fun y ⟨c, h⟩ => ob_grad hl h.pos (((o.der h).differentiableAt.fun_div (differentiableAt_pow l) (pow_pos h.pos l).ne').congr_of_eventuallyEq
      (h.ev.mono fun s h => (mul_div_cancel_left₀ _ (pow_pos h.pos l).ne').symm)))
  --> r1 : Rep (fun y => ∑ m ∈ Ms l, gradSq (ob G l m) y) fun r => 4 * Real.pi * (r ^ 2 * (cl l * (deriv (FF p l a) r ^ 2 + ↑l * (↑l + 1) * FF p l a r ^ 2 / r ^ 2)))
  have R := (((r1.mul (1 / 2)).add (r0.mul (ip p))).add (Rep.sum univ fun j => N (x j))).add (((((((N !₂[0, 0, 1.333]).mul 6).add ((N !₂[0, 0, -1.765]).mul 5)).add (N H1)).add (N H2)).add (N H3)).mul (-1))
  simp only [e]
  --> ⊢ ∑ x_1 ∈ Ms l, ∫ (y : Space), Dir (ob G l x_1) (ip p) x y ≤ …
  rw [← integral_finsetSum _ fun m _ => by have := t m; generalize ob G l m = f at this ⊢; unfold Dir; /-> m : ℤ;  x✝ : m ∈ Ms l;  f : Space → ℝ;  this : Trial f  ⊢ Integrable (fun y => gradSq f y / 2 + (ip p + vv y + ∑ j, 1 / ‖y - x j‖) * f y ^ 2) volume -/ fun_prop]
  --> ⊢ ∫ (a : Space), ∑ i ∈ Ms l, Dir (ob G l i) (ip p) x a ≤ …
  refine le_trans (le_of_eq (Eq.trans ?_ R.2.2)) (o.G.step R.2.1 _ fun c r h => ?_)
  --> ⊢ … = ∫ (y : Space), (fun y => 1 / 2 * ∑ m ∈ Ms l, gradSq (ob G l m) y + ip p * ∑ m ∈ Ms l, ob G l m y ^ 2 + ∑ i, (∑ m ∈ Ms l, ob G l m y ^ 2) / ‖y - x i‖ + -1 * (6 * ((∑ m ∈ Ms l, ob G l m y ^ 2) / ‖y - !₂[0, 0, 1.333]‖) + 5 * ((∑ m ∈ Ms l, ob G l m y ^ 2) / ‖y - !₂[0, 0, -1.765]‖) + (∑ m ∈ Ms l, ob G l m y ^ 2) / ‖y - H1‖ + (∑ m ∈ Ms l, ob G l m y ^ 2) / ‖y - H2‖ + (∑ m ∈ Ms l, ob G l m y ^ 2) / ‖y - H3‖)) y
  · congr 1; ext y; simp only [Dir, sum_add_distrib, div_eq_mul_inv, ← sum_mul, ← mul_sum, vv_eq]; /-> y : Space  ⊢ (long) -/ ring
  --> c : ℕ;  r : ℝ;  h : In (gid p) c r  ⊢ (long)
  have := mul_le_mul_of_nonneg_left (o.cell z h x d hd) (show (0 : ℝ) ≤ 2 * l + 1 by positivity)
  --> this : (2 * ↑l + 1) * (r ^ 2 * deriv (FF p l a) r ^ 2 / 2 + r ^ 2 * FF p l a r ^ 2 * (↑l * (↑l + 1) / 2 / r ^ 2 + ip p - vn r + ∑ j, 1 / max r ‖x j‖)) ≤ (2 * ↑l + 1) * if c < gn (gid p) then ec p l a c - flo p l a c * ∑ j, dk (gid p) c (d j) else 0
  --> ⊢ (long)
  rw [mul_ite, mul_zero] at this
  --> this : … ≤ if c < gn (gid p) then (2 * ↑l + 1) * (ec p l a c - …) else 0  ⊢ (long)
  refine le_trans (le_of_eq ?_) this
  have n1 : ‖H1‖ = √9.197897 := by rw [H1, nvec]; congr 1; /-> ⊢ 1.816 ^ 2 + 0 ^ 2 + 2.429 ^ 2 = 9.197897 -/ norm_num
  have n2 : ‖H2‖ = √9.197897 := by rw [H2, nvec]; congr 1; /-> ⊢ (-1.816) ^ 2 + 0 ^ 2 + 2.429 ^ 2 = 9.197897 -/ norm_num
  have n3 (z : ℝ) : ‖(!₂[0, 0, z] : Space)‖ = |z| := by simp [nvec, Real.sqrt_sq_eq_abs]
  rw [show (2 * l + 1 : ℝ) = 4 * Real.pi * cl l by unfold cl; /-> ⊢ 2 * ↑l + 1 = 4 * Real.pi * ((2 * ↑l + 1) / (4 * Real.pi)) -/ field_simp]
  simp (disch := positivity) only [n1, n2, H3, n3, abs_neg, abs_of_pos, vn, div_eq_mul_inv, ← mul_sum]; ring
lemma gram_l (F : Num.Facts) (hp : p < 42) (hl : l < 7) (G : GO (gid p)) (o : ∀ a < na p l, OO' p l a) (k : ℕ → ℝ) :
    ∫ r in Set.Ioi 0, r ^ 2 * (r ^ l * ∑ a ∈ range (na p l), k a * RR p l a r) ^ 2 ≤ ∑ a ∈ range (na p l), k a ^ 2 := by
  by_cases i : IntegrableOn (fun r => r ^ 2 * (r ^ l * ∑ a ∈ range (na p l), k a * RR p l a r) ^ 2) (Set.Ioi 0)
  swap; /-> i : ¬IntegrableOn (fun r => r ^ 2 * (r ^ l * ∑ a ∈ range (na p l), k a * RR p l a r) ^ 2) (Set.Ioi 0) volume -/ · rw [integral_undef i]; /-> ⊢ 0 ≤ ∑ a ∈ range (na p l), k a ^ 2 -/ positivity
  --> i : IntegrableOn (fun r => r ^ 2 * (r ^ l * ∑ a ∈ range (na p l), k a * RR p l a r) ^ 2) (Set.Ioi 0) volume
  have P := quad_le (F.2.2.2.2.2.2.1 l hl p hp) k
  --> P : quad (na p l) (gram p l) k ≤ quad (na p l) (fun i j => ↑(if i = j then 1 else 0)) k
  simp only [Nat.cast_ite, Nat.cast_one, Nat.cast_zero, quad_diagonal, one_mul] at P
  --> P : quad (na p l) (gram p l) k ≤ ∑ x ∈ range (na p l), k x ^ 2
  unfold Numerics.gram at P
  --> P : quad (na p l) (fun a b => ∑ c ∈ range (gn (gid p)), (gx (gid p) (c + 1) - gx (gid p) c) * gx (gid p) (c + 1) ^ 2 * (1.004 / 4 * ((orb p l a c + orb p l a (c + 1)) * (orb p l b c + orb p l b (c + 1))) + 251 / 4 * ((orb p l a c - orb p l a (c + 1)) * (orb p l b c - orb p l b (c + 1))))) k ≤ ∑ x ∈ range (na p l), k x ^ 2
  simp only [quad_sum, mul_assoc (gx _ _ - _), quad_mul, quad_add, quad_outer] at P
  --> P : ∑ x ∈ range (gn (gid p)), (gx (gid p) (x + 1) - gx (gid p) x) * (gx (gid p) (x + 1) ^ 2 * (1.004 / 4 * ((∑ i ∈ range (na p l), (orb p l i x + orb p l i (x + 1)) * k i) * ∑ i ∈ range (na p l), (orb p l i x + orb p l i (x + 1)) * k i) + 251 / 4 * ((∑ i ∈ range (na p l), (orb p l i x - orb p l i (x + 1)) * k i) * ∑ i ∈ range (na p l), (orb p l i x - orb p l i (x + 1)) * k i))) ≤ ∑ x ∈ range (na p l), k x ^ 2
  refine (G.step i _ fun c r h => ?_).trans P
  --> c : ℕ;  r : ℝ;  h : In (gid p) c r
  --> ⊢ … ≤ if c < gn (gid p) then gx (gid p) (c + 1) ^ 2 * (1.004 / 4 * ((∑ i ∈ range (na p l), (orb p l i c + orb p l i (c + 1)) * k i) * ∑ i ∈ range (na p l), (orb p l i c + orb p l i (c + 1)) * k i) + 251 / 4 * ((∑ i ∈ range (na p l), (orb p l i c - orb p l i (c + 1)) * k i) * ∑ i ∈ range (na p l), (orb p l i c - orb p l i (c + 1)) * k i)) else 0
  rw [mul_sum, sum_congr rfl fun a m => by rw [mul_left_comm, (o a (mem_range.1 m)).eq h]]
  --> ⊢ r ^ 2 * (∑ a ∈ range (na p l), k a * pl (gid p) (orb p l a) r) ^ 2 ≤ …
  split_ifs with n
  --> n : c < gn (gid p)
  --> ⊢ r ^ 2 * (∑ a ∈ range (na p l), k a * pl (gid p) (orb p l a) r) ^ 2 ≤ gx (gid p) (c + 1) ^ 2 * (1.004 / 4 * ((∑ i ∈ range (na p l), (orb p l i c + orb p l i (c + 1)) * k i) * ∑ i ∈ range (na p l), (orb p l i c + orb p l i (c + 1)) * k i) + 251 / 4 * ((∑ i ∈ range (na p l), (orb p l i c - orb p l i (c + 1)) * k i) * ∑ i ∈ range (na p l), (orb p l i c - orb p l i (c + 1)) * k i))
  · have b := h.lin (range (na p l)) k (orb p l)
    --> b : Bt (∑ a ∈ range (na p l), k a * orb p l a c) (∑ a ∈ range (na p l), k a * orb p l a (nx (gid p) c)) (∑ a ∈ range (na p l), k a * pl (gid p) (orb p l a) r)
    rw [nx, if_pos n] at b
    --> b : Bt … (∑ a ∈ range (na p l), k a * orb p l a (c + 1)) …
    refine mul_le_mul (pow_le_pow_left₀ h.pos.le (h.hi n).le 2) (b.hi.trans ?_) (sq_nonneg _) (sq_nonneg _)
    --> ⊢ sqhi (∑ a ∈ range (na p l), k a * orb p l a c) (∑ a ∈ range (na p l), k a * orb p l a (c + 1)) ≤ … + …
    simp only [mul_comm _ (k _), mul_add (k _), mul_sub (k _), sum_add_distrib, sum_sub_distrib]
    --> ⊢ … ≤ 1.004 / 4 * ((∑ a ∈ range (na p l), k a * orb p l a c + ∑ a ∈ range (na p l), k a * orb p l a (c + 1)) * (∑ a ∈ range (na p l), k a * orb p l a c + ∑ a ∈ range (na p l), k a * orb p l a (c + 1))) + 251 / 4 * ((∑ x ∈ range (na p l), k x * orb p l x c - ∑ x ∈ range (na p l), k x * orb p l x (c + 1)) * (∑ x ∈ range (na p l), k x * orb p l x c - ∑ x ∈ range (na p l), k x * orb p l x (c + 1)))
    generalize ∑ a ∈ range (na p l), k a * orb p l a c = A
    --> A : ℝ  ⊢ sqhi A … ≤ 1.004 / 4 * ((A + …) * (A + …)) + 251 / 4 * ((A - …) * (A - …))
    generalize ∑ a ∈ range (na p l), k a * orb p l a (c + 1) = B
    --> B : ℝ  ⊢ sqhi A B ≤ 1.004 / 4 * ((A + B) * (A + B)) + 251 / 4 * ((A - B) * (A - B))
    apply max_le <;> linarith only [sq_nonneg (249 * A - 251 * B), sq_nonneg (249 * B - 251 * A)]
  --> n : ¬c < gn (gid p)  ⊢ r ^ 2 * (∑ a ∈ range (na p l), k a * pl (gid p) (orb p l a) r) ^ 2 ≤ 0
  · rw [sum_eq_zero fun a m => by rw [(o a (mem_range.1 m)).last h n, mul_zero]]; /-> ⊢ r ^ 2 * 0 ^ 2 ≤ 0 -/ simp
abbrev LM := (l : Fin 7) × Ms l
abbrev Ix (p : ℕ) := (b : LM) × Fin (na p b.1)
def ee (p) (i : Ix p) := ob (RR p i.1.1 i.2) i.1.1 i.1.2
lemma ee_gram (F : Num.Facts) (hp : p < 42) (G : GO (gid p)) (o : ∀ l < 7, ∀ a < na p l, OO' p l a) : Gram (ee p) := by
  intro c
  --> c : Ix p → ℝ  ⊢ ∑ a, ∑ b, (c a * ∫ (y : Space), ee p a y * ee p b y) * c b ≤ ∑ a, c a ^ 2
  have t (i) : Trial (ee p i) := (o _ i.1.1.2 _ i.2.2).trial _
  let k (b : LM) (a : ℕ) := if h : a < na p b.1 then c ⟨b, a, h⟩ else 0
  let f (b : LM) := timesHarmonic (fun r => r ^ b.1.1 * ∑ a ∈ range (na p b.1), k b a * RR p b.1 a r) b.1 b.2
  have e (b y) : ∑ a, c ⟨b, a⟩ * ee p ⟨b, a⟩ y = f b y := by
    simp only [f]; rw [timesHarmonic_pow_mul b.2.2, sum_range, sum_mul]; /-> ⊢ ∑ a, c ⟨b, a⟩ * ee p ⟨b, a⟩ y = ∑ i, k b ↑i * RR p ↑b.fst ↑i ‖y‖ * solidHarmonic (↑b.fst) (↑b.snd) y -/ simp [k, ee, ob, mul_assoc]
  have tf (b) : Trial (f b) := by rw [← funext (e b)]; /-> ⊢ Trial fun x => ∑ a, c ⟨b, a⟩ * ee p ⟨b, a⟩ x -/ exact .sum _ fun a _ => (t _).const_mul _
  have j (a b) : Integrable fun y => f a y * f b y := ((tf a).mul_tempered (tf b).tempered).integrable
  rw [← integral_sum_mul_sum _ _ _ _ fun a _ b _ => ((t a).mul_tempered (t b).tempered).integrable]
  --> ⊢ ∫ (x : Space), (∑ i, c i * ee p i x) * ∑ j, c j * ee p j x ≤ ∑ a, c a ^ 2
  simp only [Fintype.sum_sigma (ι := LM), e, sum_mul_sum]
  --> ⊢ ∫ (x : Space), ∑ i, ∑ j, f i x * f j x ≤ ∑ x, ∑ y, c ⟨x, y⟩ ^ 2
  rw [integral_finsetSum _ fun a _ => integrable_finsetSum _ fun b _ => j a b]
  --> ⊢ ∑ i, ∫ (a : Space), ∑ i_1, f i a * f i_1 a ≤ ∑ x, ∑ y, c ⟨x, y⟩ ^ 2
  refine sum_le_sum fun a _ => ?_
  --> a : LM;  x✝ : a ∈ univ  ⊢ ∫ (a_1 : Space), ∑ i, f a a_1 * f i a_1 ≤ ∑ y, c ⟨a, y⟩ ^ 2
  have O (b : LM) := integral_timesHarmonic_mul_timesHarmonic a.2.2 b.2.2 (j a b)
  rw [integral_finsetSum _ fun b _ => j a b, Fintype.sum_eq_single a fun b ne => (O b).trans (if_neg fun h => ne (by
    --> b : LM;  ne : b ≠ a;  h : ↑a.fst = ↑b.fst ∧ ↑a.snd = ↑b.snd  ⊢ b = a
    obtain ⟨l, m⟩ := a; obtain ⟨l', m'⟩ := b; obtain rfl : l = l' := Fin.ext h.1; congr 1; exact Subtype.ext h.2.symm)), O a, if_pos ⟨rfl, rfl⟩]
  --> ⊢ ∫ (r : ℝ) in Set.Ioi 0, r ^ 2 * ((r ^ ↑a.fst * ∑ a_1 ∈ range (na p ↑a.fst), k a a_1 * RR p (↑a.fst) a_1 r) * (r ^ ↑a.fst * ∑ a_1 ∈ range (na p ↑a.fst), k a a_1 * RR p (↑a.fst) a_1 r)) ≤ ∑ y, c ⟨a, y⟩ ^ 2
  simp only [← sq]
  --> ⊢ ∫ (r : ℝ) in Set.Ioi 0, r ^ 2 * … ^ 2 ≤ ∑ y, c ⟨a, y⟩ ^ 2
  exact (gram_l F hp a.1.2 G (o _ a.1.2) _).trans_eq (by simp [sum_range, k])
lemma ion_step (F : Num.Facts) (hp : p < 42) (H : 1 = ionOK p) (prev : 0 < p % 6 → EE (p % 6 + p / 6) (p % 6) + ip (p - 1) ≤ EE (p % 6 + p / 6 - 1) (p % 6 - 1)) :
    EE (p % 6 + p / 6 + 1) (p % 6 + 1) + ip p ≤ EE (p % 6 + p / 6) (p % 6) := by
  obtain ⟨B, O, R, E, M⟩ := ok H
  --> B : 1 = baseOK p;  O : ∀ l < 7, 1 = orbOK p l;  R : ∀ c < gn (gid p) + 1, 1 = ionRow p c
  --> E : en p + k0 p + ↑(p % 6) * cc p 0 + ↑(p / 6) * cc p 1 < 0;  M : p % 6 = 0 ∨ ip p ≤ ip (p - 1)
  obtain ⟨g, z, P⟩ := ok B
  --> g : gid p < 4;  z : ∀ c < 61, uu p c = 0;  P : 1 = pairsOK p
  have G := go F g
  --> G : GO (gid p)
  have o (l) (h : l < 7) (a) (k : a < na p l) : OO' p l a := ⟨G, (ok (O l h) a k).1, (ok (O l h) a k).2⟩
  refine addition (e := ee p) (u := U p) (b := BB p) (by omega) (fun i => (o _ i.1.1.2 _ i.2.2).trial _) (ee_gram F hp G o) (pl_bl _ _).rad (G.barta _)
    (fun h => by linarith [prev h, M.resolve_left h.ne']) E ?_
  --> ⊢ ∀ᵐ (x : Config (p % 6 + p / 6)), ∑ a, ∫ (y : Space), Dir (fun y => U p y * ee p a y) (ip p) x y ≤ en p + k0 p + ↑(p % 6) * cc p 0 + ↑(p / 6) * cc p 1 + ∑ i ∈ Up (p % 6 + p / 6) (p % 6), AG (U p) (BB p) (ip p) i x
  filter_upwards [G.aes F _] with x ⟨ne, c, j, h⟩
  --> x : Config (p % 6 + p / 6);  ne : ∀ (i j : Fin (p % 6 + p / 6)), i ≠ j → x i ≠ x j
  --> c j : Fin (p % 6 + p / 6) → ℕ
  --> h : ∀ (i : Fin (p % 6 + p / 6)), In (gid p) (c i) ‖x i‖ ∧ Ang (j i) (x i)
  have h1 : ∑ a, ∫ y, Dir (fun y => U p y * ee p a y) (ip p) x y ≤ en p - ∑ i, dl p (c i) := by
    have := sum_le_sum fun l (hl : l ∈ range 7) => sum_le_sum fun a (ha : a ∈ range (na p l)) => (o l (mem_range.1 hl) a (mem_range.1 ha)).dir (mem_range.1 hl) z x c fun i => (h i).1
    --> this : ∑ i ∈ range 7, ∑ i_1 ∈ range (na p i), ∑ m ∈ Ms i, ∫ (y : Space), Dir (fun y => U p y * ob (RR p i i_1) i m y) (ip p) x y ≤ ∑ i ∈ range 7, ∑ i_1 ∈ range (na p i), ∑ c_1 ∈ range (gn (gid p)), (gx (gid p) (c_1 + 1) - gx (gid p) c_1) * ((2 * ↑i + 1) * (ec p i i_1 c_1 - flo p i i_1 c_1 * ∑ j, dk (gid p) c_1 (c j)))
    refine le_trans (le_of_eq ?_) (this.trans_eq ?_)
    --> ⊢ … = ∑ i ∈ range 7, ∑ i_1 ∈ range (na p i), ∑ m ∈ Ms i, ∫ (y : Space), Dir (fun y => U p y * ob (RR p i i_1) i m y) (ip p) x y
    · simp only [Fintype.sum_sigma, sum_range, ee]; refine sum_congr rfl fun l _ => ?_
      --> l : Fin 7;  x✝ : l ∈ univ
      --> ⊢ ∑ x_1, ∑ x_2, ∫ (y : Space), Dir (fun y => U p y * ob (RR p ↑l ↑x_2) (↑l) (↑x_1) y) (ip p) x y = ∑ i, ∑ m ∈ Ms ↑l, ∫ (y : Space), Dir (fun y => U p y * ob (RR p ↑l ↑i) (↑l) m y) (ip p) x y
      exact (sum_coe_sort (Ms l) fun m => ∑ a : Fin (na p l), ∫ y, Dir (fun y => U p y * ob (RR p l a) l m y) (ip p) x y).trans sum_comm
    --> ⊢ ∑ i ∈ range 7, ∑ i_1 ∈ range (na p i), ∑ c_1 ∈ range (gn (gid p)), (gx (gid p) (c_1 + 1) - gx (gid p) c_1) * ((2 * ↑i + 1) * (ec p i i_1 c_1 - flo p i i_1 c_1 * ∑ j, dk (gid p) c_1 (c j))) = en p - ∑ i, dl p (c i)
    simp only [sum_comm (t := range (gn (gid p))) (s := range (na _ _)), sum_comm (t := range (gn (gid p))) (s := range 7), en, dl]
    --> ⊢ ∑ y ∈ range (gn (gid p)), ∑ x ∈ range 7, ∑ x_1 ∈ range (na p x), (gx (gid p) (y + 1) - gx (gid p) y) * ((2 * ↑x + 1) * (ec p x x_1 y - flo p x x_1 y * ∑ j, dk (gid p) y (c j))) = ∑ c ∈ range (gn (gid p)), (gx (gid p) (c + 1) - gx (gid p) c) * ∑ l ∈ range 7, ∑ a ∈ range (na p l), ↑(2 * l + 1) * ec p l a c - ∑ i, ∑ d ∈ range (gn (gid p)), rho p d * dk (gid p) d (c i)
    rw [sum_comm (s := univ), ← sum_sub_distrib]; refine sum_congr rfl fun d _ => ?_
    --> d : ℕ;  x✝ : d ∈ range (gn (gid p))
    --> ⊢ ∑ x ∈ range 7, ∑ x_1 ∈ range (na p x), (gx (gid p) (d + 1) - gx (gid p) d) * ((2 * ↑x + 1) * (ec p x x_1 d - flo p x x_1 d * ∑ j, dk (gid p) d (c j))) = (gx (gid p) (d + 1) - gx (gid p) d) * ∑ l ∈ range 7, ∑ a ∈ range (na p l), ↑(2 * l + 1) * ec p l a d - ∑ x, rho p d * dk (gid p) d (c x)
    rw [← mul_sum univ]; generalize ∑ i, dk (gid p) d (c i) = D
    --> D : ℝ
    --> ⊢ ∑ x ∈ range 7, ∑ x_1 ∈ range (na p x), (gx (gid p) (d + 1) - gx (gid p) d) * ((2 * ↑x + 1) * (ec p x x_1 d - flo p x x_1 d * D)) = … - rho p d * D
    simp only [rho, mul_sum, sum_mul, ← sum_sub_distrib]; refine sum_congr rfl fun l _ => sum_congr rfl fun a _ => ?_; push_cast; /-> l : ℕ;  x✝¹ : l ∈ range 7;  a : ℕ;  x✝ : a ∈ range (na p l)  ⊢ (gx (gid p) (d + 1) - gx (gid p) d) * ((2 * ↑l + 1) * (ec p l a d - flo p l a d * D)) = (gx (gid p) (d + 1) - gx (gid p) d) * ((2 * ↑l + 1) * ec p l a d) - (gx (gid p) (d + 1) - gx (gid p) d) * ((2 * ↑l + 1) * flo p l a d) * D -/ ring
  let s := fun i : Fin (p % 6 + p / 6) => if i.val < p % 6 then 0 else 1
  have s2 (i) : s i < 2 := by simp only [s]; /-> ⊢ (if ↑i < p % 6 then 0 else 1) < 2 -/ split_ifs <;> omega
  have ct (f : ℕ → ℝ) : ∑ i, f (s i) = (p % 6 : ℕ) * f 0 + (p / 6 : ℕ) * f 1 := by simp [Fin.sum_univ_add, s]
  have w (s c) : 0 ≤ wlo p s c := by unfold wlo sqlo; /-> ⊢ 0 ≤ if s = 0 then max 0 (max (min (uu p c) (uu p (nx (gid p) c))) (-max (uu p c) (uu p (nx (gid p) c)))) ^ 2 else 0 -/ positivity
  have h2 := pairs_le F P x s c (by simpa only [ns, hp, if_true] using s2) (fun i => (h i).1) ne (fun i j => by simpa [om, hp] using add_nonneg (w _ _) (w _ _)) (by simpa [cnt, hp] using ct)
  --> h2 : ∑ i, one p (s i) (c i) (x i) - k0 p ≤ PS fun i j => om p (s i) (c i) (s j) (c j) / ‖x i - x j‖ + a2 p (c i) (c j)
  simp only [om, a2, hp, if_true, add_zero, ← PS_w fun i => wlo p (s i) (c i)] at h2
  --> h2 : ∑ i, one p (s i) (c i) (x i) - k0 p ≤ ∑ i, wlo p (s i) (c i) * WW i x
  have h3 (i) : wlo p (s i) (c i) * WW i x ≤ dl p (c i) + cc p (s i) + one p (s i) (c i) (x i) + if i.val < p % 6 then AG (U p) (BB p) (ip p) i x else 0 := by
    have a := one_le F (ok (R _ (Nat.lt_succ_of_le (h i).1.n)) _ (s2 i) _ (h i).2.1) (h i).2
    --> a : 0 * Leg 2 ((dir (x i)).ofLp 2) ≤ (dl p (c i) + if s i = 0 then ag p (ip p) (c i) (j i) else 0) + cc p (s i) + one p (s i) (c i) (x i)
    have b := (h i).1.ag (h i).2 z (ip p)
    --> b : ag p (ip p) (c i) (j i) ≤ U p (x i) ^ 2 * (ip p + BB p (x i) + vv (x i)) - gradSq (U p) (x i) / 2
    have d : _ ≤ U p (x i) ^ 2 * WW i x := mul_le_mul_of_nonneg_right ((h i).1.bt (uu p)).lo (sum_nonneg fun _ _ => one_div_nonneg.2 (norm_nonneg _))
    --> d : sqlo (uu p (c i)) (uu p (nx (gid p) (c i))) * WW i x ≤ U p (x i) ^ 2 * WW i x
    by_cases k : i.val < p % 6 <;> simp only [s, k, wlo, AG, if_true, if_false, one_ne_zero] at a ⊢ <;> linarith only [a, b, d]
  have := sum_le_sum fun i (_ : i ∈ univ) => h3 i
  --> this : ∑ i, wlo p (s i) (c i) * WW i x ≤ ∑ i, (dl p (c i) + cc p (s i) + one p (s i) (c i) (x i) + if ↑i < p % 6 then AG (U p) (BB p) (ip p) i x else 0)
  simp only [sum_add_distrib, ct (cc p)] at this
  --> this : ∑ i, wlo p (s i) (c i) * WW i x ≤ ∑ x, dl p (c x) + (↑(p % 6) * cc p 0 + ↑(p / 6) * cc p 1) + ∑ x_1, one p (s x_1) (c x_1) (x x_1) + ∑ x_1, if ↑x_1 < p % 6 then AG (U p) (BB p) (ip p) x_1 x else 0
  rw [Up, sum_filter]; /-> ⊢ … ≤ … + ∑ a, if ↑a < p % 6 then AG (U p) (BB p) (ip p) a x else 0 -/ linarith
lemma ion (F : Num.Facts) (o m : ℕ) (ho : o < 7) (hm : m < 6) (l : m ≤ o) : EE (m + o + 1) (m + 1) + ip (6 * o + m) ≤ EE (m + o) m := by
  induction m using Nat.strong_induction_on with | _ m ih => ?_
  --> ih : ∀ m_1 < m, m_1 < 6 → m_1 ≤ o → EE (m_1 + o + 1) (m_1 + 1) + ip (6 * o + m_1) ≤ EE (m_1 + o) m_1
  have := ion_step F (by omega) ((F.2.2.2.1 o ho m hm).resolve_left (by omega))
  --> this : (0 < (6 * o + m) % 6 → EE ((6 * o + m) % 6 + (6 * o + m) / 6) ((6 * o + m) % 6) + ip (6 * o + m - 1) ≤ EE ((6 * o + m) % 6 + (6 * o + m) / 6 - 1) ((6 * o + m) % 6 - 1)) → EE ((6 * o + m) % 6 + (6 * o + m) / 6 + 1) ((6 * o + m) % 6 + 1) + ip (6 * o + m) ≤ EE ((6 * o + m) % 6 + (6 * o + m) / 6) ((6 * o + m) % 6)
  rw [show (6 * o + m) % 6 = m by omega, show (6 * o + m) / 6 = o by omega] at this
  --> this : (0 < m → EE (m + o) m + ip (6 * o + m - 1) ≤ EE (m + o - 1) (m - 1)) → EE (m + o + 1) (m + 1) + ip (6 * o + m) ≤ EE (m + o) m
  refine this fun h => ?_
  --> h : 0 < m  ⊢ EE (m + o) m + ip (6 * o + m - 1) ≤ EE (m + o - 1) (m - 1)
  convert ih (m - 1) (by omega) (by omega) (by omega) using 3 <;> omega
lemma dE_le (F : Num.Facts) (a b : ℕ) (ha : a < 7) (hb : b < 7) : EE 12 6 + dE a b ≤ EE (a + b) a := by
  induction' h : 12 - (a + b) using Nat.strong_induction_on with k ih generalizing a b
  --> k : ℕ;  ih : ∀ m < k, ∀ (a b : ℕ), a < 7 → b < 7 → 12 - (a + b) = m → EE 12 6 + dE a b ≤ EE (a + b) a
  --> h : 12 - (a + b) = k
  have K (a b) (h : 12 - (a + b) = k) (ha : a < 6) (hb : b < 7) (l : a ≤ b) : EE 12 6 + max (dE a b) (dE b a) ≤ EE (a + b) a := by
    have := ih _ (by omega) (a + 1) b (by omega) hb rfl
    --> this : EE 12 6 + dE (a + 1) b ≤ EE (a + 1 + b) (a + 1)
    rw [add_right_comm] at this
    --> this : EE 12 6 + dE (a + 1) b ≤ EE (a + b + 1) (a + 1)
    linarith [ion F b a hb ha l, (F.2.2.2.2.1.2.2 a ha b hb).resolve_left (by omega)]
  obtain ⟨rfl, rfl⟩ | ⟨x, y⟩ | ⟨x, y⟩ : a = 6 ∧ b = 6 ∨ a < 6 ∧ a ≤ b ∨ b < 6 ∧ b ≤ a := by omega
  --> ⊢ EE 12 6 + dE 6 6 ≤ EE (6 + 6) 6
  · exact add_le_of_nonpos_right F.2.2.2.2.1.1
  · linarith [K a b h x hb y, le_max_left (dE a b) (dE b a)]
  · linarith [K b a (by omega) x ha y, le_max_right (dE b a) (dE a b), EE_symm a b]
end QM.W
end
end

-- Module Fin
section
noncomputable section
namespace QM.W
open Finset Filter Topology Numerics
variable {e k c j : ℕ} {y : Space}
lemma fin (F : Num.Facts) (h : e < 2) : 1 = finOK e := F.2.2.2.2.2.1.2 e h
def TH (e k : ℕ) (y : Space) : ℝ := pl 0 (th e k) ‖y‖
lemma sin_bt (H : 1 = cutOK e k) (h : In 0 c ‖y‖) : Bt (Real.sin (th e k c)) (Real.sin (th e k (nx 0 c))) (Real.sin (TH e k y)) := by
  obtain ⟨-, -, -, r, -⟩ := ok H
  --> r : ∀ c < gn 0 + 1, 0 ≤ th e k c ∧ th e k c ≤ 1.57
  have n := h.n
  --> n : c ≤ gn 0
  have a := r c (by omega); have b := r (nx 0 c) (by unfold nx; /-> a : 0 ≤ th e k c ∧ th e k c ≤ 1.57  ⊢ (if c < gn 0 then c + 1 else c) < gn 0 + 1 -/ split_ifs <;> omega)
  --> a : 0 ≤ th e k c ∧ th e k c ≤ 1.57;  b : 0 ≤ th e k (nx 0 c) ∧ th e k (nx 0 c) ≤ 1.57
  have := Real.pi_gt_d2
  --> this : 3.14 < Real.pi
  unfold TH
  --> ⊢ Bt (Real.sin (th e k c)) (Real.sin (th e k (nx 0 c))) (Real.sin (pl 0 (th e k) ‖y‖))
  refine (h.bt (th e k)).imp ?_ ?_ <;> intro ⟨p, q⟩ <;> constructor <;> apply Real.sin_le_sin_of_le_of_le_pi_div_two <;> linarith
lemma cut_le (H : 1 = cutOK e k) (x : Config 12) (c j : Fin 12 → ℕ) (h : ∀ i, In 0 (c i) ‖x i‖ ∧ Ang (j i) (x i)) :
    qq e k 0 + ∑ i, ct e k (c i) (j i) + PS (fun i j => (1 - (1 - slo e k (c i)) * (1 - slo e k (c j))) / ‖x i - x j‖ + qq e k 2 * (slo e k (c i) * slo e k (c j))) ≤ CV (qq e k) (bb (pl 0 (gc e k))) (TH e k) x := by
  obtain ⟨-, q, z, -⟩ := ok H
  --> q : 0 ≤ qq e k 2;  z : ∀ c < 61, th e k c = 0
  have b (i) := sin_bt H (h i).1
  --> b : ∀ (i : Fin 12), Bt (Real.sin (th e k (c i))) (Real.sin (th e k (nx 0 (c i)))) (Real.sin (TH e k (x i)))
  rw [CV, CF, add_sub_right_comm, add_sub_assoc, ← sum_sub_distrib]
  --> ⊢ … ≤ qq e k 0 + ∑ x_1, (Real.sin (TH e k (x x_1)) ^ 2 * (qq e k 1 + bb (pl 0 (gc e k)) (x x_1) + vv (x x_1)) - gradSq (TH e k) (x x_1) / 2) + PS fun i j => (Real.sin (TH e k (x i)) ^ 2 + Real.sin (TH e k (x j)) ^ 2 - Real.sin (TH e k (x i)) ^ 2 * Real.sin (TH e k (x j)) ^ 2) / ‖x i - x j‖ + Real.sin (TH e k (x i)) ^ 2 * Real.sin (TH e k (x j)) ^ 2 * qq e k 2
  refine add_le_add (add_le_add le_rfl (sum_le_sum fun i _ => ?_)) (PS_le fun i j _ => ?_)
  --> i : Fin 12;  x✝ : i ∈ univ
  --> ⊢ ct e k (c i) (j i) ≤ Real.sin (TH e k (x i)) ^ 2 * (qq e k 1 + bb (pl 0 (gc e k)) (x i) + vv (x i)) - gradSq (TH e k) (x i) / 2
  · rw [ct, show gradSq (TH e k) (x i) = _ from grad_rad (h i).1.pos ((h i).1.der _)]; refine sub_le_sub_right ?_ _
    --> ⊢ (if c i < 60 then 0 else mm (slo e k (c i)) (shi e k (c i)) (qq e k 1 + bg 0 (c i) (gc e k (c i)) (gc e k (nx 0 (c i))) - vb 0 (c i) (j i))) ≤ …
    split_ifs with l
    --> l : c i < 60  ⊢ 0 ≤ Real.sin (TH e k (x i)) ^ 2 * (qq e k 1 + bb (pl 0 (gc e k)) (x i) + vv (x i))
    · simp [TH, (h i).1.zero l z]
    --> l : ¬c i < 60
    --> ⊢ mm (slo e k (c i)) (shi e k (c i)) (qq e k 1 + bg 0 (c i) (gc e k (c i)) (gc e k (nx 0 (c i))) - vb 0 (c i) (j i)) ≤ Real.sin (TH e k (x i)) ^ 2 * (qq e k 1 + bb (pl 0 (gc e k)) (x i) + vv (x i))
    · exact mm_le (sq_nonneg _) (b i).lo (b i).hi (by linarith [(h i).1.bv (h i).2 (not_lt.1 l) (gc e k)])
  --> h : ∀ (i : Fin 12), In 0 (c i) ‖x i‖ ∧ Ang (j✝ i) (x i);  i j : Fin 12;  x✝ : i ≠ j
  --> ⊢ (1 - (1 - slo e k (c i)) * (1 - slo e k (c j))) / ‖x i - x j‖ + qq e k 2 * (slo e k (c i) * slo e k (c j)) ≤ (Real.sin (TH e k (x i)) ^ 2 + Real.sin (TH e k (x j)) ^ 2 - Real.sin (TH e k (x i)) ^ 2 * Real.sin (TH e k (x j)) ^ 2) / ‖x i - x j‖ + Real.sin (TH e k (x i)) ^ 2 * Real.sin (TH e k (x j)) ^ 2 * qq e k 2
  have l (i) : slo e k (c i) ≤ _ := (b i).lo
  --> l : ∀ (i : Fin 12), slo e k (c i) ≤ Real.sin (TH e k (x i)) ^ 2
  refine add_le_add (div_le_div_of_nonneg_right ?_ (norm_nonneg _)) ?_
  --> ⊢ 1 - (1 - slo e k (c i)) * (1 - slo e k (c j)) ≤ Real.sin (TH e k (x i)) ^ 2 + Real.sin (TH e k (x j)) ^ 2 - Real.sin (TH e k (x i)) ^ 2 * Real.sin (TH e k (x j)) ^ 2
  · nlinarith only [l i, l j, Real.sin_sq_le_one (TH e k (x i)), Real.sin_sq_le_one (TH e k (x j))]
  --> ⊢ qq e k 2 * (slo e k (c i) * slo e k (c j)) ≤ Real.sin (TH e k (x i)) ^ 2 * Real.sin (TH e k (x j)) ^ 2 * qq e k 2
  · rw [mul_comm]; /-> ⊢ slo e k (c i) * slo e k (c j) * qq e k 2 ≤ … -/ exact mul_le_mul_of_nonneg_right (mul_le_mul (l i) (l j) (sqlo_nn _ _) (sq_nonneg _)) q
def qu (y : Space) : ℝ := (3 * y 2 ^ 2 - ‖y‖ ^ 2) / 2
lemma qu_abs (he : e < 2) (y) : |(1 - 2 * (e : ℝ)) * qu y| ≤ ‖y‖ ^ 2 := by
  rw [qu, nsq, abs_le]; /-> ⊢ -(y.ofLp 0 ^ 2 + y.ofLp 1 ^ 2 + y.ofLp 2 ^ 2) ≤ (1 - 2 * ↑e) * ((3 * y.ofLp 2 ^ 2 - (y.ofLp 0 ^ 2 + y.ofLp 1 ^ 2 + y.ofLp 2 ^ 2)) / 2) ∧ (1 - 2 * ↑e) * ((3 * y.ofLp 2 ^ 2 - (y.ofLp 0 ^ 2 + y.ofLp 1 ^ 2 + y.ofLp 2 ^ 2)) / 2) ≤ y.ofLp 0 ^ 2 + y.ofLp 1 ^ 2 + y.ofLp 2 ^ 2 -/ interval_cases e <;> push_cast <;> constructor <;> linarith [sq_nonneg (y 0), sq_nonneg (y 1), sq_nonneg (y 2)]
def tar (e : ℕ) (y : Space) : ℝ := if ‖y‖ < 200 then (1 - 2 * (e : ℝ)) * qu y else 80010
lemma top_ion (F : Num.Facts) : EE 12 6 + ip 41 ≤ EE 11 5 := ion F 6 5 (by simp) (by simp) (by simp)
lemma cert (F : Num.Facts) (he : e < 2) : ∃ V, Good V ∧ ∀ᵐ x : Config 12, ∑ i, tar e (x i) ≤ bnd e + V x := by
  obtain ⟨g, B, C, R⟩ := ok (fin F he)
  --> g : gid (e + 42) = 0;  B : 1 = baseOK (e + 42);  C : ∀ k < nk e, 1 = cutOK e k
  --> R : ∀ c < gn 0 + 1, ∀ j < 256, 1 = finRow e c j
  obtain ⟨g4, z, P⟩ := ok B
  --> g4 : gid (e + 42) < 4;  z : ∀ c < 61, uu (e + 42) c = 0;  P : 1 = pairsOK (e + 42)
  have G := go F (g := 0) (by simp)
  --> G : GO 0
  have np : ¬e + 42 < 42 := by omega
  refine ⟨_, (good_ag (u := U (e + 42)) (b := BB (e + 42)) (pl_bl _ _).rad ((go F g4).barta _) (top_ion F)).add (Good.sum (nk e) fun k hk =>
    (good_cut (θ := TH e k) (q := qq e k) (pl_bl _ _).rad.temp (G.barta (gc e k)) fun a ha b hb => ?_).mul (ok (C k hk)).1), ?_⟩
  --> k : ℕ;  hk : k < nk e;  a : ℕ;  ha : a < 7;  b : ℕ;  hb : b < 7
  --> ⊢ EE 12 6 + qd (qq e k) (12 - ↑a - ↑b) ≤ EE (a + b) a
  · have := (ok (C k hk)).2.2.2.2 a ha b hb
    --> this : qq e k 0 + qq e k 1 * (12 - ↑a - ↑b) + qq e k 2 * ((12 - ↑a - ↑b) * (11 - ↑a - ↑b) / 2) ≤ dE a b
    unfold qd; push_cast at this; /-> ⊢ EE 12 6 + (qq e k 0 + qq e k 1 * (12 - ↑a - ↑b) + qq e k 2 * ((12 - ↑a - ↑b) * (12 - ↑a - ↑b - 1) / 2)) ≤ EE (a + b) a -/ linarith [dE_le F a b ha hb]
  --> ⊢ ∀ᵐ (x : Config 12), ∑ i, tar e (x i) ≤ bnd e + (∑ i, AG (U (e + 42)) (BB (e + 42)) (ip 41) i x + ∑ k ∈ range (nk e), lam e k * CV (qq e k) (bb (pl 0 (gc e k))) (TH e k) x)
  filter_upwards [G.aes F _] with x ⟨ne, c, j, h⟩
  --> x : Config 12;  ne : ∀ (i j : Fin 12), i ≠ j → x i ≠ x j;  c j : Fin 12 → ℕ
  --> h : ∀ (i : Fin 12), In 0 (c i) ‖x i‖ ∧ Ang (j i) (x i)
  have h' (i) : In (gid (e + 42)) (c i) ‖x i‖ := g.symm ▸ (h i).1
  have h1 := sum_le_sum fun k (m : k ∈ range (nk e)) => mul_le_mul_of_nonneg_left (cut_le (C k (mem_range.1 m)) x c j h) (ok (C k (mem_range.1 m))).1
  --> h1 : ∑ i ∈ range (nk e), lam e i * (qq e i 0 + ∑ i_1, ct e i (c i_1) (j i_1) + PS fun i_1 j => (1 - (1 - slo e i (c i_1)) * (1 - slo e i (c j))) / ‖x i_1 - x j‖ + qq e i 2 * (slo e i (c i_1) * slo e i (c j))) ≤ ∑ i ∈ range (nk e), lam e i * CV (qq e i) (bb (pl 0 (gc e i))) (TH e i) x
  have h2 := pairs_le F P x (fun _ => 0) c (by simp [ns]) h' ne (fun i j => by
    --> h : ∀ (i : Fin 12), In 0 (c i) ‖x i‖ ∧ Ang (j✝ i) (x i)
    --> h1 : ∑ i ∈ range (nk e), lam e i * (qq e i 0 + ∑ i_1, ct e i (c i_1) (j✝ i_1) + …) ≤ …;  i j : Fin 12
    --> ⊢ 0 ≤ om (e + 42) 0 (c i) 0 (c j)
    simp only [om, np, if_false, wlo, if_true, Nat.add_sub_cancel]
    --> ⊢ 0 ≤ sqlo (uu (e + 42) (c i)) (uu (e + 42) (nx (gid (e + 42)) (c i))) + sqlo (uu (e + 42) (c j)) (uu (e + 42) (nx (gid (e + 42)) (c j))) + ∑ x ∈ range (nk e), lam e x * (1 - (1 - slo e x (c i)) * (1 - slo e x (c j)))
    refine add_nonneg (add_nonneg (sqlo_nn ..) (sqlo_nn ..)) (sum_nonneg fun k m => mul_nonneg (ok (C k (mem_range.1 m))).1 ?_)
    --> k : ℕ;  m : k ∈ range (nk e)  ⊢ 0 ≤ 1 - (1 - slo e k (c i)) * (1 - slo e k (c j))
    have a : slo e k (c i) ≤ 1 := (sin_bt (C k (mem_range.1 m)) (h i).1).lo.trans (Real.sin_sq_le_one _)
    have b (i) : 0 ≤ slo e k (c i) := sqlo_nn _ _
    nlinarith only [a, b i, b j]) (by simp [cnt])
  --> h2 : ∑ i, one (e + 42) 0 (c i) (x i) - k0 (e + 42) ≤ PS fun i j => om (e + 42) 0 (c i) 0 (c j) / ‖x i - x j‖ + a2 (e + 42) (c i) (c j)
  simp only [om, a2, np, if_false, Nat.add_sub_cancel, add_div (_ + _), add_assoc (_ / _)] at h2
  --> h2 : … ≤ PS fun i j => (wlo (e + 42) 0 (c i) + wlo (e + 42) 0 (c j)) / ‖x i - x j‖ + ((∑ x ∈ range (nk e), lam e x * (1 - (1 - slo e x (c i)) * (1 - slo e x (c j)))) / ‖x i - x j‖ + ∑ x ∈ range (nk e), lam e x * qq e x 2 * (slo e x (c i) * slo e x (c j)))
  rw [← PS_add, ← PS_w fun i => wlo (e + 42) 0 (c i)] at h2
  --> h2 : … ≤ ∑ i, wlo (e + 42) 0 (c i) * WW i x + PS fun i j => … + …
  simp only [mul_add, PS_mul, sum_add_distrib, PS_sum, mul_sum, ← mul_div_assoc, ← sum_div, ← mul_assoc (lam _ _) (qq ..)] at h1
  --> h1 : (∑ x ∈ range (nk e), lam e x * qq e x 0 + ∑ x ∈ range (nk e), ∑ i, lam e x * ct e x (c i) (j i) + PS fun i j => (∑ i_1 ∈ range (nk e), lam e i_1 * (1 - (1 - slo e i_1 (c i)) * (1 - slo e i_1 (c j)))) / ‖x i - x j‖ + ∑ x ∈ range (nk e), lam e x * qq e x 2 * (slo e x (c i) * slo e x (c j))) ≤ …
  rw [sum_comm] at h1
  --> h1 : (… + ∑ y, ∑ x ∈ range (nk e), lam e x * ct e x (c y) (j y) + …) ≤ …
  have h3 (i) : tar e (x i) + wlo (e + 42) 0 (c i) * WW i x ≤ AG (U (e + 42)) (BB (e + 42)) (ip 41) i x + ∑ k ∈ range (nk e), lam e k * ct e k (c i) (j i) + cc (e + 42) 0 + one (e + 42) 0 (c i) (x i) := by
    obtain ⟨h, A⟩ := h i
    --> h : In 0 (c i) ‖x i‖;  A : Ang (j i) (x i)
    have a := one_le F (ok (R _ (Nat.lt_succ_of_le h.n) _ A.1)) A
    --> a : (if c i < gn 0 then (1 - 2 * ↑e) * gx 0 (c i) ^ 2 else 0) * Leg 2 ((dir (x i)).ofLp 2) ≤ (ag (e + 42) (ip 41) (c i) (j i) + ∑ k ∈ range (nk e), lam e k * ct e k (c i) (j i) - if c i < gn 0 then gx 0 (c i + 1) ^ 2 - gx 0 (c i) ^ 2 else 80010) + cc (e + 42) 0 + one (e + 42) 0 (c i) (x i)
    have b := (h' i).ag A z (ip 41)
    --> b : ag (e + 42) (ip 41) (c i) (j i) ≤ U (e + 42) (x i) ^ 2 * (ip 41 + BB (e + 42) (x i) + vv (x i)) - gradSq (U (e + 42)) (x i) / 2
    have d : _ ≤ U (e + 42) (x i) ^ 2 * WW i x := mul_le_mul_of_nonneg_right ((h' i).bt (uu (e + 42))).lo (sum_nonneg fun _ _ => one_div_nonneg.2 (norm_nonneg _))
    --> d : sqlo (uu (e + 42) (c i)) (uu (e + 42) (nx (gid (e + 42)) (c i))) * WW i x ≤ U (e + 42) (x i) ^ 2 * WW i x
    have X := F.2.2.2.2.2.1.1
    --> X : gx 0 (gn 0) = 200
    simp only [wlo, if_true, AG, tar]
    --> ⊢ (if ‖x i‖ < 200 then (1 - 2 * ↑e) * qu (x i) else 80010) + sqlo (uu (e + 42) (c i)) (uu (e + 42) (nx (gid (e + 42)) (c i))) * WW i x ≤ U (e + 42) (x i) ^ 2 * (ip 41 + BB (e + 42) (x i) + vv (x i) + WW i x) - gradSq (U (e + 42)) (x i) / 2 + … + cc (e + 42) 0 + one (e + 42) 0 (c i) (x i)
    by_cases n : c i < gn 0 <;> simp only [n, if_true, if_false] at a
    --> n : c i < gn 0
    --> a : (1 - 2 * ↑e) * gx 0 (c i) ^ 2 * Leg 2 ((dir (x i)).ofLp 2) ≤ … - (gx 0 (c i + 1) ^ 2 - gx 0 (c i) ^ 2) + cc (e + 42) 0 + one (e + 42) 0 (c i) (x i)
    · rw [if_pos (X ▸ (h.hi n).trans_le (G.le n le_rfl))]
      --> ⊢ (1 - 2 * ↑e) * qu (x i) + … ≤ …
      have q : qu (x i) = ‖x i‖ ^ 2 * Leg 2 (dir (x i) 2) := by rw [qu, dir_mul h.pos]; simp only [Leg]; /-> ⊢ (3 * (‖x i‖ * (dir (x i)).ofLp 2) ^ 2 - ‖x i‖ ^ 2) / 2 = ‖x i‖ ^ 2 * ((3 * (dir (x i)).ofLp 2 ^ 2 - 1) / 2) -/ ring
      have o : (1 - 2 * (e : ℝ)) * Leg 2 (dir (x i) 2) ≤ 1 := le_of_mul_le_mul_left (by have := le_of_abs_le (qu_abs he (x i)); rw [q] at this; linarith only [this]) (pow_pos h.pos 2)
      rw [q]; /-> ⊢ (1 - 2 * ↑e) * (‖x i‖ ^ 2 * Leg 2 ((dir (x i)).ofLp 2)) + … ≤ … -/ linarith only [a, b, d, mul_le_mul_of_nonneg_left o (sub_nonneg.2 (pow_le_pow_left₀ h.nn h.lo.le 2)), pow_le_pow_left₀ h.pos.le (h.hi n).le 2]
    --> n : ¬c i < gn 0
    --> a : 0 * Leg 2 ((dir (x i)).ofLp 2) ≤ … - 80010 + cc (e + 42) 0 + one (e + 42) 0 (c i) (x i)
    · rw [if_neg (X ▸ ((G.le (not_lt.1 n) h.n).trans h.lo.le).not_gt)]; /-> ⊢ 80010 + … ≤ … -/ linarith only [a, b, d]
  have := sum_le_sum fun i (_ : i ∈ univ) => h3 i
  --> this : ∑ i, (tar e (x i) + wlo (e + 42) 0 (c i) * WW i x) ≤ ∑ i, (AG (U (e + 42)) (BB (e + 42)) (ip 41) i x + ∑ k ∈ range (nk e), lam e k * ct e k (c i) (j i) + cc (e + 42) 0 + one (e + 42) 0 (c i) (x i))
  simp only [sum_add_distrib, sum_const, card_fin, nsmul_eq_mul] at this
  --> this : ∑ x_1, tar e (x x_1) + ∑ x_1, wlo (e + 42) 0 (c x_1) * WW x_1 x ≤ ∑ x_1, AG (U (e + 42)) (BB (e + 42)) (ip 41) x_1 x + ∑ x, ∑ k ∈ range (nk e), lam e k * ct e k (c x) (j x) + ↑12 * cc (e + 42) 0 + ∑ x_1, one (e + 42) 0 (c x_1) (x x_1)
  unfold bnd; push_cast at this; /-> this : … ≤ … + 12 * cc (e + 42) 0 + …  ⊢ ∑ i, tar e (x i) ≤ 12 * cc (e + 42) 0 + k0 (e + 42) - ∑ k ∈ range (nk e), lam e k * qq e k 0 + … -/ linarith only [this, h1, h2]
def ramp (M r : ℝ) : ℝ := min (max (r - 200) 0) M
def far (e : ℕ) (M : ℝ) (y : Space) : ℝ := if ‖y‖ < 200 then (1 - 2 * (e : ℝ)) * qu y else (200 + ramp M ‖y‖) ^ 2
lemma cert2 (F : Num.Facts) (he : e < 2) {M : ℝ} (hM : 0 < M) : ∃ V, Good V ∧ ∀ᵐ x : Config 12, ∑ i, far e M (x i) ≤ bnd e + V x := by
  obtain ⟨V, g, h⟩ := cert F he
  --> V : Config 12 → ℝ;  g : Good V;  h : ∀ᵐ (x : Config 12), ∑ i, tar e (x i) ≤ bnd e + V x
  have bl : BL (ramp M) := ⟨⟨_, ((LipschitzWith.id.sub (LipschitzWith.const (200 : ℝ))).max_const 0).min_const M⟩, M, fun r => abs_le.2 ⟨(neg_nonpos.2 hM.le).trans (le_min (le_max_right _ _) hM.le), min_le_right _ _⟩⟩
  have b0 : Barta fun _ => 0 := ⟨by fun_prop, fun u _ => by simp only [zero_mul, integral_zero, gradSq]; /-> u : Space → ℝ;  x✝ : Test u  ⊢ 0 ≤ (∫ (y : Space), ∑ k, pd (unit k) u y ^ 2) / 2 -/ positivity⟩
  --> b0 : Barta fun x => 0
  refine ⟨_, g.add ((good_ag (I := 0.18) bl.rad b0 (by linarith [top_ion F, F.2.2.2.2.1.2.1])).mul (c := 20) (by simp)), ?_⟩
  --> ⊢ ∀ᵐ (x : Config 12), ∑ i, far e M (x i) ≤ bnd e + (V x + 20 * ∑ i, AG (fun y => ramp M ‖y‖) (fun x => 0) 0.18 i x)
  have s (r : ℝ) : ∀ᵐ x : Config 12, ∀ i, ‖x i‖ ≠ r := ae_all_iff.2 (ae_particle (p := fun y => ‖y‖ ≠ r) (by simpa using measure_eq_zero_iff_ae_notMem.1 (Measure.addHaar_sphere volume (0 : Space) r)))
  filter_upwards [h, s 0, s 200, s (200 + M)] with x h s0 s1 s2
  --> x : Config 12;  h : ∑ i, tar e (x i) ≤ bnd e + V x;  s0 : ∀ (i : Fin 12), ‖x i‖ ≠ 0
  --> s1 : ∀ (i : Fin 12), ‖x i‖ ≠ 200;  s2 : ∀ (i : Fin 12), ‖x i‖ ≠ 200 + M
  rw [← add_assoc]; refine le_trans ?_ (add_le_add h le_rfl); rw [mul_sum, ← sum_add_distrib]; refine sum_le_sum fun i _ => ?_
  --> i : Fin 12;  x✝ : i ∈ univ
  --> ⊢ far e M (x i) ≤ tar e (x i) + 20 * AG (fun y => ramp M ‖y‖) (fun x => 0) 0.18 i x
  have p := (norm_nonneg _).lt_of_ne' (s0 i)
  --> p : 0 < ‖x i‖
  have w : 0 ≤ WW i x := sum_nonneg fun _ _ => one_div_nonneg.2 (norm_nonneg _)
  unfold far tar AG; specialize s1 i; specialize s2 i; generalize x i = y at *
  --> y : Space;  s2 : ‖y‖ ≠ 200 + M;  s1 : ‖y‖ ≠ 200;  p : 0 < ‖y‖
  --> ⊢ (if ‖y‖ < 200 then (1 - 2 * ↑e) * qu y else (200 + ramp M ‖y‖) ^ 2) ≤ (if ‖y‖ < 200 then (1 - 2 * ↑e) * qu y else 80010) + 20 * ((fun y => ramp M ‖y‖) y ^ 2 * (0.18 + (fun x => 0) y + vv y + WW i x) - gradSq (fun y => ramp M ‖y‖) y / 2)
  split_ifs with l
  --> l : ‖y‖ < 200  ⊢ (1 - 2 * ↑e) * qu y ≤ (1 - 2 * ↑e) * qu y + …
  · have z (r) (h : r < 200) : ramp M r = 0 := by simp [ramp, h.le, hM.le]
    rw [grad_rad p ((hasDerivAt_const _ 0).congr_of_eventuallyEq ((eventually_lt_nhds l).mono z))]; /-> ⊢ (1 - 2 * ↑e) * qu y ≤ (1 - 2 * ↑e) * qu y + 20 * (… - 0 ^ 2 / 2) -/ simp [z _ l]
  --> l : ¬‖y‖ < 200  ⊢ (200 + ramp M ‖y‖) ^ 2 ≤ 80010 + …
  replace l := (not_lt.1 l).lt_of_ne' s1
  --> l : 200 < ‖y‖
  have d : gradSq (fun y => ramp M ‖y‖) y ≤ 1 := by
    rcases s2.lt_or_gt with k | k
    --> k : ‖y‖ < 200 + M
    · rw [grad_rad (f := ramp M) p (((hasDerivAt_id' _).sub_const 200).congr_of_eventuallyEq (mem_of_superset (Ioo_mem_nhds l k) fun r h => by simp [ramp, h.1.le]; linarith [h.2]))]; /-> ⊢ 1 ^ 2 ≤ 1 -/ simp
    --> k : 200 + M < ‖y‖
    · rw [grad_rad (f := ramp M) p ((hasDerivAt_const _ M).congr_of_eventuallyEq ((eventually_gt_nhds k).mono fun r h => min_eq_right (le_max_of_le_left (by linarith))))]; /-> ⊢ 0 ^ 2 ≤ 1 -/ simp
  have b (A : Space) (h : ‖A‖ ^ 2 ≤ 5 ^ 2) : ‖y - A‖⁻¹ ≤ 195⁻¹ := inv_anti₀ (by norm_num) (by linarith [le_of_sq_le_sq h (by norm_num), norm_sub_norm_le y A])
  have v : 0.1 ≤ 0.18 + 0 + vv y + WW i x := by
    have := b H1 ?_; have := b H2 ?_; have := b H3 ?_; have := b !₂[0, 0, 1.333] ?_; have := b !₂[0, 0, -1.765] ?_
    --> this✝³ : ‖y - H1‖⁻¹ ≤ 195⁻¹;  this✝² : ‖y - H2‖⁻¹ ≤ 195⁻¹;  this✝¹ : ‖y - H3‖⁻¹ ≤ 195⁻¹
    --> this✝ : ‖y - !₂[0, 0, 1.333]‖⁻¹ ≤ 195⁻¹;  this : ‖y - !₂[0, 0, -1.765]‖⁻¹ ≤ 195⁻¹
    · simp only [vv_eq, div_eq_mul_inv]; /-> ⊢ 0.1 ≤ 0.18 + 0 + -(6 * ‖y - !₂[0, 0, 1.333]‖⁻¹ + 5 * ‖y - !₂[0, 0, -1.765]‖⁻¹ + 1 * ‖y - H1‖⁻¹ + 1 * ‖y - H2‖⁻¹ + 1 * ‖y - H3‖⁻¹) + WW i x -/ linarith
    --> this✝² : ‖y - H1‖⁻¹ ≤ 195⁻¹;  this✝¹ : ‖y - H2‖⁻¹ ≤ 195⁻¹;  this✝ : ‖y - H3‖⁻¹ ≤ 195⁻¹
    --> this : ‖y - !₂[0, 0, 1.333]‖⁻¹ ≤ 195⁻¹  ⊢ ‖!₂[0, 0, -1.765]‖ ^ 2 ≤ 5 ^ 2
    all_goals simp [nsq, H1, H2, H3]; norm_num
  beta_reduce
  --> ⊢ (200 + ramp M ‖y‖) ^ 2 ≤ 80010 + 20 * (ramp M ‖y‖ ^ 2 * (0.18 + 0 + vv y + WW i x) - gradSq (fun y => ramp M ‖y‖) y / 2)
  linarith only [d, mul_le_mul_of_nonneg_left v (sq_nonneg (ramp M ‖y‖)), sq_nonneg (ramp M ‖y‖ - 200)]
def QN : ℝ := (nuclei.map fun n => n.1 * qu n.2).sum
lemma QN_mem : 51.029 ≤ QN + 0.001 ∧ QN ≤ 51.03 := by simp [QN, nuclei, qu, nsq]; norm_num
def clip (L : ℝ) (x : Config 12) : ℝ := max (-L) (min L (QN - ∑ i, qu (x i)))
lemma side (F : Num.Facts) (he : e < 2) {L : ℝ} (hL : 1000000 ≤ L) : ∀ᶠ ψ in NG 12 6, (2 * e - 1) * mean (clip L) ψ ≤ (2 * e - 1) * QN + bnd e + 0.001 := by
  obtain ⟨V, g, h⟩ := cert2 F he (M := L) (by linarith)
  --> V : Config 12 → ℝ;  g : Good V;  h : ∀ᵐ (x : Config 12), ∑ i, far e L (x i) ≤ bnd e + V x
  refine (g.le (V' := fun x => (2 * e - 1) * clip L x) (C := (2 * e - 1) * QN + bnd e) (by unfold clip qu; exact Slow.weight (by fun_prop)) (h.mono fun x h => ?_)).mono fun ψ h => by simpa only [mean, mul_assoc, integral_const_mul] using h
  --> x : Config 12;  h : ∑ i, far e L (x i) ≤ bnd e + V x
  --> ⊢ (2 * ↑e - 1) * clip L x ≤ (2 * ↑e - 1) * QN + bnd e + V x
  rw [add_assoc]; grw [← h]
  --> ⊢ (2 * ↑e - 1) * clip L x ≤ (2 * ↑e - 1) * QN + ∑ i, far e L (x i)
  have lo (i) (_ : i ∈ univ) : 0 ≤ far e L (x i) + 40000 := by
    unfold far; split_ifs with l; swap; /-> l : ¬‖x i‖ < 200  ⊢ 0 ≤ (200 + ramp L ‖x i‖) ^ 2 + 40000 -/ positivity
    --> l : ‖x i‖ < 200  ⊢ 0 ≤ (1 - 2 * ↑e) * qu (x i) + 40000
    linarith [(abs_le.1 (qu_abs he (x i))).1, pow_le_pow_left₀ (norm_nonneg _) l.le 2]
  have a := sum_nonneg lo
  --> a : 0 ≤ ∑ i, (far e L (x i) + 40000)
  simp [sum_add_distrib] at a
  --> a : 0 ≤ ∑ x_1, far e L (x x_1) + 12 * 40000
  have b : (1 - 2 * (e : ℝ)) * ∑ i, qu (x i) ≤ ∑ i, far e L (x i) ∨ L + 100 ≤ ∑ i, far e L (x i) := by
    by_cases! k : ∀ i, ‖x i‖ - 200 ≤ L
    --> k : ∀ (i : Fin 12), ‖x i‖ - 200 ≤ L
    · left; rw [mul_sum]; refine sum_le_sum fun i _ => ?_
      --> i : Fin 12;  x✝ : i ∈ univ  ⊢ (1 - 2 * ↑e) * qu (x i) ≤ far e L (x i)
      unfold far; split_ifs with l; /-> l : ‖x i‖ < 200  ⊢ (1 - 2 * ↑e) * qu (x i) ≤ (1 - 2 * ↑e) * qu (x i) -/ rfl
      --> l : ¬‖x i‖ < 200  ⊢ (1 - 2 * ↑e) * qu (x i) ≤ (200 + ramp L ‖x i‖) ^ 2
      rw [ramp, max_eq_left (by linarith), min_eq_left (k i), add_sub_cancel]; /-> ⊢ (1 - 2 * ↑e) * qu (x i) ≤ ‖x i‖ ^ 2 -/ exact le_of_abs_le (qu_abs he _)
    --> k : ∃ i, L < ‖x i‖ - 200
    obtain ⟨i, k⟩ := k; right
    --> i : Fin 12;  k : L < ‖x i‖ - 200  ⊢ L + 100 ≤ ∑ i, far e L (x i)
    have := single_le_sum lo (mem_univ i)
    --> this : far e L (x i) + 40000 ≤ ∑ x_1, (far e L (x x_1) + 40000)
    rw [far, if_neg (by linarith), ramp, min_eq_right (le_max_of_le_left k.le)] at this
    --> this : (200 + L) ^ 2 + 40000 ≤ ∑ x_1, (far e L (x x_1) + 40000)
    simp [sum_add_distrib] at this; /-> this : (200 + L) ^ 2 + 40000 ≤ ∑ x_1, far e L (x x_1) + 12 * 40000 -/ linarith [sq_nonneg L]
  obtain ⟨q1, q2⟩ := QN_mem
  --> q1 : 51.029 ≤ QN + 1e-3;  q2 : QN ≤ 51.03
  unfold clip; generalize ∑ i, far e L (x i) = S at *
  --> S : ℝ;  h : S ≤ bnd e + V x;  a : 0 ≤ S + 12 * 40000
  --> b : (1 - 2 * ↑e) * ∑ i, qu (x i) ≤ S ∨ L + 100 ≤ S
  --> ⊢ (2 * ↑e - 1) * max (-L) (min L (QN - ∑ i, qu (x i))) ≤ (2 * ↑e - 1) * QN + S
  simp only [max_def, min_def]; /-> ⊢ ((2 * ↑e - 1) * if -L ≤ if L ≤ QN - ∑ i, qu (x i) then L else QN - ∑ i, qu (x i) then if L ≤ QN - ∑ i, qu (x i) then L else QN - ∑ i, qu (x i) else -L) ≤ (2 * ↑e - 1) * QN + S -/ interval_cases e <;> push_cast at b ⊢ <;> split_ifs <;> rcases b with b | b <;> linarith
theorem encl (F : Num.Facts) : quantity ∈ Set.Icc (51.02 - bnd 0) (51.04 + bnd 1) := by
  have : ∀ᶠ L in atTop, (Mo 12 6).groundValue (mean (clip L)) ∈ Set.Icc (51.02 - bnd 0) (51.04 + bnd 1) := by
    filter_upwards [eventually_ge_atTop 1000000] with L h
    --> L : ℝ;  h : 1000000 ≤ L
    apply (reg 12 6).groundValue_mem
    --> ⊢ ∀ᶠ (ψ : Config 12 → ℝ) in nearGround (Mo 12 6), mean (clip L) ψ ∈ Set.Icc (51.02 - bnd 0) (51.04 + bnd 1)
    filter_upwards [side F (e := 0) (by simp) h, side F (e := 1) (by simp) h] with ψ a b
    --> ψ : Config 12 → ℝ;  a : (2 * ↑0 - 1) * mean (clip L) ψ ≤ (2 * ↑0 - 1) * QN + bnd 0 + 1e-3
    --> b : (2 * ↑1 - 1) * mean (clip L) ψ ≤ (2 * ↑1 - 1) * QN + bnd 1 + 1e-3
    push_cast at a b; /-> a : (2 * 0 - 1) * mean (clip L) ψ ≤ (2 * 0 - 1) * QN + bnd 0 + 1e-3;  b : (2 * 1 - 1) * mean (clip L) ψ ≤ (2 * 1 - 1) * QN + bnd 1 + 1e-3 -/ constructor <;> linarith [QN_mem.1, QN_mem.2]
  exact liminf_mem (this.mono fun _ h => h.1) (this.mono fun _ h => h.2).frequently
end QM.W
end
end

-- Module Main
def Main.Facts : Prop :=
  (((Numerics.«bnd» (0 : ℕ)) ≤ (1031.90 : ℝ)) ∧ ((Numerics.«bnd» (1 : ℕ)) ≤ (637.16 : ℝ))) ∧
  True
theorem Facts.Num (h : _root_.Facts) : Num.Facts := …  -- left out, as it's much like another proof
theorem Facts.Main (h : _root_.Facts) : Main.Facts :=
  ⟨h.2.2.2.2.2.2.2.2.1, trivial⟩
section
theorem main : Facts → Claim (-980.88) ∧ ¬Claim (688.21) := by
  intro h
  --> h : Facts
  obtain ⟨a, b⟩ := QM.W.encl h.Num
  --> a : 51.02 - Numerics.bnd 0 ≤ quantity;  b : quantity ≤ 51.04 + Numerics.bnd 1
  obtain ⟨⟨c, d⟩, -⟩ := h.Main
  --> c : Numerics.bnd 0 ≤ 1031.90;  d : Numerics.bnd 1 ≤ 637.16
  exact ⟨by unfold Claim; linarith, by unfold Claim; /-> ⊢ ¬688.21 ≤ quantity -/ linarith⟩
end
```
